# HeSi¹³⁺: spin contact: bounds proved in Lean

## Problem

I want rigorous lower and upper bounds on the Fermi contact spin density in the lowest state of HeSi¹³⁺ with its nuclei 0.7 bohr apart, among the states with 2 of the 3 spins up. That is the density of spin-up electrons less that of spin-down electrons at the silicon nucleus at (0, 0, -0.087), in bohr⁻³. The Hamiltonian is the nonrelativistic Coulomb one, with fixed point nuclei, whose positions the Lean file below gives in bohr. If the lowest level is degenerate, I want the least value over its real wave functions.

## Result

The exact value is between -2470.26 and 4049.19.

## The claim in Lean 4

```lean
import Mathlib

open MeasureTheory

abbrev Space := EuclideanSpace ℝ (Fin 3)

/-- `N` quantum particles: their masses, their potential energy, and a condition on their wave function. -/
structure Particles (N : ℕ) where
  mass : Fin N → ℝ
  potential : (Fin N → Space) → ℝ
  Allowed : ((Fin N → Space) → ℝ) → Prop

def Particles.IsState {N : ℕ} (S : Particles N) (ψ : (Fin N → Space) → ℝ) : Prop :=
  ContDiff ℝ (⊤ : ℕ∞) ψ ∧ HasCompactSupport ψ ∧ S.Allowed ψ ∧ ∫ x, ψ x ^ 2 = 1

noncomputable def kinetic {N : ℕ} (mass : Fin N → ℝ) (ψ : (Fin N → Space) → ℝ)
    (x : Fin N → Space) : ℝ :=
  ∑ i, ∑ k, fderiv ℝ ψ x (Pi.single i (EuclideanSpace.single k 1)) ^ 2 / (2 * mass i)

noncomputable def Particles.energy {N : ℕ} (S : Particles N) (ψ : (Fin N → Space) → ℝ) : ℝ :=
  ∫ x, (kinetic S.mass ψ x + S.potential x * ψ x ^ 2)

noncomputable def Particles.groundEnergy {N : ℕ} (S : Particles N) : ℝ :=
  sInf (S.energy '' {ψ | S.IsState ψ})

/-- The Pauli principle for electrons, of which the first `up` have spin up and the rest spin down. -/
def Pauli {N : ℕ} (up : ℕ) (ψ : (Fin N → Space) → ℝ) : Prop :=
  ∀ i j : Fin N, i ≠ j → (i.val < up ↔ j.val < up) → ∀ x, ψ (x ∘ Equiv.swap i j) = -ψ x

/-- The Coulomb energy of electrons at `x`, among nuclei given as (charge, position). -/
noncomputable def coulomb {N : ℕ} (nuclei : List (ℝ × Space)) (x : Fin N → Space) : ℝ :=
  ∑ i, ((∑ j ∈ Finset.Iio i, 1 / ‖x i - x j‖) - (nuclei.map fun n => n.1 / ‖x i - n.2‖).sum)

/-- The Coulomb repulsion of the nuclei, with each pair counted once. -/
noncomputable def nuclearRepulsion : List (ℝ × Space) → ℝ
  | [] => 0
  | n :: rest => (rest.map fun m => n.1 * m.1 / ‖n.2 - m.2‖).sum + nuclearRepulsion rest

/-- `N` electrons, `up` of them with spin up, among fixed nuclei. -/
noncomputable def molecule (N up : ℕ) (nuclei : List (ℝ × Space)) : Particles N where
  mass _ := 1
  potential x := coulomb nuclei x + nuclearRepulsion nuclei
  Allowed := Pauli up

/-- The same particles, with a further condition on their wave function. -/
def Particles.restrict {N : ℕ} (S : Particles N) (P : ((Fin N → Space) → ℝ) → Prop) : Particles N :=
  { S with Allowed := fun ψ => S.Allowed ψ ∧ P ψ }

/-- The same particles, with `V` added to their potential energy. -/
def Particles.perturb {N : ℕ} (S : Particles N) (V : (Fin N → Space) → ℝ) : Particles N :=
  { S with potential := fun x => S.potential x + V x }

/-- The energy levels, by the min-max principle. They are counted from 0, with multiplicity. -/
noncomputable def Particles.level {N : ℕ} (S : Particles N) (k : ℕ) : ℝ :=
  sInf {E | ∃ ψ : Fin (k + 1) → (Fin N → Space) → ℝ, ∀ c : Fin (k + 1) → ℝ, ∑ a, c a ^ 2 = 1 →
    S.IsState (∑ a, c a • ψ a) ∧ S.energy (∑ a, c a • ψ a) ≤ E}

noncomputable def mean {N : ℕ} (f ψ : (Fin N → Space) → ℝ) : ℝ :=
  ∫ x, f x * ψ x ^ 2

/-- The value of `A` in the ground state, or its least value if there are several: the lower limit of
`A ψ` as the energy of `ψ` tends to the lowest. -/
noncomputable def Particles.groundValue {N : ℕ} (S : Particles N) (A : ((Fin N → Space) → ℝ) → ℝ) : ℝ :=
  sSup {a | ∃ ε > 0, ∀ ψ, S.IsState ψ → S.energy ψ ≤ S.groundEnergy + ε → a ≤ A ψ}

/-- The ground state's mean of a singular function, given as the limit of `f a` as `a` falls to 0. -/
noncomputable def Particles.singularMean {N : ℕ} (S : Particles N)
    (f : ℝ → (Fin N → Space) → ℝ) : ℝ :=
  Filter.liminf (fun a => S.groundValue (mean (f a))) (nhdsWithin 0 (Set.Ioi 0))

/-- As `a` falls to 0, `spike a ‖y‖` tends to Dirac's delta function in three dimensions. -/
noncomputable def spike (a r : ℝ) : ℝ :=
  3 * a ^ 2 / (4 * Real.pi * Real.sqrt (r ^ 2 + a ^ 2) ^ 5)

/-- The sum of `g` over the electrons with spin up, less its sum over those with spin down. -/
noncomputable def spinSum {N : ℕ} (up : ℕ) (g : Space → ℝ) (x : Fin N → Space) : ℝ :=
  ∑ i : Fin N, if i.val < up then g (x i) else -g (x i)

noncomputable def nuclei : List (ℝ × Space) :=
  [(14, !₂[0, 0, -0.087]), (2, !₂[0, 0, 0.613])]

noncomputable def quantity : ℝ :=
  (molecule 3 2 nuclei).singularMean fun a => spinSum 2 fun y => spike a ‖y - !₂[0, 0, -0.087]‖

def Claim (bound : ℝ) : Prop :=
  bound ≤ quantity
```

No numerical facts are assumed, so `Facts` below is just `True`.

## Proof

Comments that start with `-->` or `/->` are Lean's own output: what is new in the first goal and its hypotheses before the next tactic, apart from very long entries. In them, … is a subterm that hasn't changed since that goal or hypothesis was last shown.

```lean
noncomputable section
set_option maxHeartbeats 2000000
open Filter Topology
abbrev X := Fin 3 → Space
instance : (volume : Measure X).IsAddHaarMeasure := Measure.pi.isAddHaarMeasure _
def ee (i k : Fin 3) : X := Pi.single i (EuclideanSpace.single k 1)
def D (i k : Fin 3) (f : X → ℝ) (x : X) := fderiv ℝ f x (ee i k)
def K (i : Fin 3) (f : X → ℝ) (x : X) := ∑ k, D i k f x ^ 2
def dt (i : Fin 3) (y : Space) (f : X → ℝ) (x : X) := ∑ k, y k * D i k f x
abbrev Sm (f : X → ℝ) := ContDiff ℝ (⊤ : ℕ∞) f
structure T (f : X → ℝ) : Prop where
  s : Sm f
  c : HasCompactSupport f
variable {f g : X → ℝ}
lemma df (h : Sm f) : Differentiable ℝ f := h.differentiable (by simp)
lemma T.mul (h : T f) (hg : Sm g) : T (fun x => g x * f x) := ⟨hg.mul h.s, h.c.mul_left⟩
lemma T.sq (h : T f) : T (fun x => f x ^ 2) := by simpa only [pow_two] using h.mul h.s
lemma T.i (h : T f) : Integrable f := h.s.continuous.integrable_of_hasCompactSupport h.c
lemma T.d (h : T f) (i k) : T (D i k f) :=
  ⟨(h.s.fderiv_right (by simp)).clm_apply contDiff_const, h.c.fderiv_apply ℝ _⟩
lemma T.k (h : T f) (i) : Integrable (K i f) := integrable_finset_sum _ fun k _ => (h.d i k).sq.i
lemma K0 (i f x) : 0 ≤ K i f x := by unfold K; positivity
lemma Dmul (h : Sm f) (hg : Sm g) (i k x) : D i k (fun x => f x * g x) x = D i k f x * g x + f x * D i k g x := by
  simp [D, fderiv_fun_mul (df h x) (df hg x)]; /-> ⊢ f x * (fderiv ℝ g x) (ee i k) + g x * (fderiv ℝ f x) (ee i k) = (fderiv ℝ f x) (ee i k) * g x + f x * (fderiv ℝ g x) (ee i k) -/ ring
lemma Dsq (h : Sm f) (i k x) : D i k (fun x => f x ^2) x = 2 * f x * D i k f x := by
  simp only [pow_two, Dmul h h]; /-> ⊢ D i k f x * f x + f x * D i k f x = 2 * f x * D i k f x -/ ring
def I (f : X → ℝ) (a : ℝ) : Prop := Integrable f ∧ ∫ x, f x = a
lemma II (h : Integrable f) : I f (∫ x, f x) := ⟨h,rfl⟩
lemma I.add {a b} (h : I f a) (k : I g b) : I (fun x => f x + g x) (a+b) := ⟨h.1.add k.1, by rw [integral_add h.1 k.1,h.2,k.2]⟩
lemma I.sub {a b} (h : I f a) (k : I g b) : I (fun x => f x - g x) (a-b) := ⟨h.1.sub k.1, by rw [integral_sub h.1 k.1,h.2,k.2]⟩
lemma I.m {a} (h : I f a) (c : ℝ) : I (fun x => c * f x) (c*a) := ⟨h.1.const_mul c, by rw [integral_const_mul,h.2]⟩
lemma I.le {a b} (h : I f a) (k : I g b) (l : ∀ x, f x ≤ g x) : a ≤ b := h.2 ▸ k.2 ▸ integral_mono h.1 k.1 l
lemma I.cg {a b} (h : I f a) (l : ∀ x, f x = g x) (e : a=b) : I g b := by rwa [← funext l, ← e]
lemma nsq (y : Space) : ‖y‖^2 = ∑ k, y k ^2 := by simp [EuclideanSpace.norm_sq_eq]
lemma dtb (i y f x) : |dt i y f x| ≤ ‖y‖ * √(K i f x) := by
  apply abs_le_of_sq_le_sq _ (by positivity)
  --> ⊢ dt i y f x ^ 2 ≤ (‖y‖ * √(K i f x)) ^ 2
  rw [mul_pow, Real.sq_sqrt (K0 ..), nsq]; /-> ⊢ dt i y f x ^ 2 ≤ (∑ k, y.ofLp k ^ 2) * K i f x -/ exact Finset.sum_mul_sq_le_sq_mul_sq ..
lemma dtu (i y f x) : |dt i y f x / ‖y‖| ≤ √(K i f x) := by
  rw [abs_div,abs_norm]; apply div_le_of_le_mul₀ (by positivity) (by positivity)
  --> ⊢ |dt i y f x| ≤ √(K i f x) * ‖y‖
  rw [mul_comm]; /-> ⊢ |dt i y f x| ≤ ‖y‖ * √(K i f x) -/ apply dtb
structure Y (i : Fin 3) (y : X → Space) : Prop where
  s : ContDiff ℝ (⊤ : ℕ∞) y
  l : ∀ x k (t : ℝ), y (x+t • ee i k) = y x + t • EuclideanSpace.single k 1
  n : ∀ᵐ x, y x ≠ 0
lemma Yn (i) (c : Space) : Y i (fun x => x i-c) := …  -- left out, as it's much like another proof
lemma Ye (i j) (h : j ≠ i) : Y i (fun x => x i-x j) := by
  refine ⟨by fun_prop, fun x k t => by simp [ee,h]; abel, ?_⟩
  --> ⊢ ∀ᵐ (x : X), x i - x j ≠ 0
  let L : X →ₗ[ℝ] Space := (LinearMap.proj i : X →ₗ[ℝ] Space) - (LinearMap.proj j : X →ₗ[ℝ] Space)
  have := Measure.addHaar_submodule volume (LinearMap.ker L) (by
    --> ⊢ L.ker ≠ ⊤
    intro e
    --> e : L.ker = ⊤  ⊢ False
    have : ee i 0 ∈ LinearMap.ker L := by rw [e]; /-> ⊢ ee i 0 ∈ ⊤ -/ trivial
    simp [L,ee,h] at this)
  --> this : volume ↑L.ker = 0
  exact measure_eq_zero_iff_ae_notMem.1 this
lemma Dl (h : Sm f) {i k x d} (l : HasDerivAt (fun t : ℝ => f (x+t • ee i k)) d 0) : D i k f x = d :=
  HasDerivAt.unique ((df h x).hasFDerivAt.hasLineDerivAt (ee i k)) l
def S (a : ℝ) (y : Space) := √(‖y‖^2+a^2)
lemma Sp {a} (h : 0<a) (y) : 0<S a y := by unfold S; positivity
lemma Sg (a y) : ‖y‖ ≤ S a y := Real.le_sqrt_of_sq_le (by nlinarith)
def Rad (w v : ℝ → ℝ) := ∀ s, 0<s → ContDiffAt ℝ (⊤ : ℕ∞) w s ∧ HasDerivAt w (v s) s
variable {i : Fin 3} {y : X → Space} {w v : ℝ → ℝ} {a : ℝ}
lemma Y.sm (h : Y i y) (r : Rad w v) (ha : 0<a) : Sm (fun x => w (S a (y x))) := by
  have : Sm (fun x => S a (y x)) := ((h.s.norm_sq ℝ).add contDiff_const).sqrt (fun x => by positivity)
  exact contDiff_iff_contDiffAt.2 fun x => (r _ (Sp ha _)).1.comp x this.contDiffAt
lemma Y.d (h : Y i y) (r : Rad w v) (ha : 0<a) (k x) : D i k (fun x => w (S a (y x))) x = v (S a (y x)) / S a (y x) * y x k := by
  apply Dl (h.sm r ha)
  --> ⊢ HasDerivAt (fun t => w (S a (y (x + t • ee i k)))) (v (S a (y x)) / S a (y x) * (y x).ofLp k) 0
  have e (t : ℝ) : ‖y (x+t • ee i k)‖^2 = ‖y x‖^2 + t*(t+2*y x k) := by
    rw [h.l,nsq,nsq]; /-> ⊢ ∑ k_1, (y x + t • EuclideanSpace.single k 1).ofLp k_1 ^ 2 = ∑ k, (y x).ofLp k ^ 2 + t * (t + 2 * (y x).ofLp k) -/ fin_cases k <;> simp [Fin.sum_univ_three] <;> ring
  have d : HasDerivAt (fun t : ℝ => ‖y (x+t • ee i k)‖^2+a^2) (2*y x k) 0 := by
    simp only [e]
    --> ⊢ HasDerivAt (fun t => ‖y x‖ ^ 2 + t * (t + 2 * (y x).ofLp k) + a ^ 2) (2 * (y x).ofLp k) 0
    exact ((((hasDerivAt_id' (0:ℝ)).mul ((hasDerivAt_id' (0:ℝ)).add_const (2*y x k))).const_add _).add_const _).congr_deriv (by simp)
  refine ((r _ (Sp ha (y (x+(0:ℝ) • ee i k)))).2.comp (0:ℝ) (d.sqrt (by positivity))).congr_deriv ?_
  --> ⊢ v (S a (y (x + 0 • ee i k))) * (2 * (y x).ofLp k / (2 * √(‖y (x + 0 • ee i k)‖ ^ 2 + a ^ 2))) = v (S a (y x)) / S a (y x) * (y x).ofLp k
  simp [S]; /-> ⊢ v √(‖y x‖ ^ 2 + a ^ 2) * (2 * (y x).ofLp k / (2 * √(‖y x‖ ^ 2 + a ^ 2))) = v √(‖y x‖ ^ 2 + a ^ 2) / √(‖y x‖ ^ 2 + a ^ 2) * (y x).ofLp k -/ ring
lemma Y.z (h : Y i y) (t : T f) : I (fun x => 3*f x+dt i (y x) f x) 0 := by
  have A (k) : I (fun x => f x+y x k*D i k f x) 0 := by
    have s : Sm (fun x => y x k) := contDiff_euclidean.1 h.s k
    have u := t.mul s
    --> u : T fun x => (y x).ofLp k * f x
    refine (II (u.d i k).i).cg (fun x => ?_) ?_
    --> x : X  ⊢ D i k (fun x => (y x).ofLp k * f x) x = f x + (y x).ofLp k * D i k f x
    · rw [Dmul s t.s, Dl s (d:=1), one_mul]
      --> ⊢ HasDerivAt (fun t => (y (x + t • ee i k)).ofLp k) 1 0
      simpa [h.l] using (hasDerivAt_id' (0:ℝ)).const_add (y x k)
    --> ⊢ ∫ (x : X), D i k (fun x => (y x).ofLp k * f x) x = 0
    · have := integral_mul_fderiv_eq_neg_fderiv_mul_of_integrable (μ:=volume) (f:=fun _ : X => (1:ℝ)) (g:=fun x => y x k*f x) (v:=ee i k) (by simp) ((u.d i k).i.const_mul 1) (u.i.const_mul 1) (by intros; fun_prop) (fun x _ => df u.s x)
      --> this : ∫ (x : X), 1 * (fderiv ℝ (fun x => (y x).ofLp k * f x) x) (ee i k) = -∫ (x : X), (fderiv ℝ (fun x => 1) x) (ee i k) * ((y x).ofLp k * f x)
      simpa [D] using this
  exact (((A 0).add (A 1)).add (A 2)).cg (fun x => by simp [dt,Fin.sum_univ_three]; ring) (by simp)
lemma Y.z1 (h : Y i y) (t : T f) (r : Rad w v) (ha : 0<a) :
    I (fun x => (3*w (S a (y x))+v (S a (y x))/S a (y x)*‖y x‖^2)*f x+w (S a (y x))*dt i (y x) f x) 0 := by
  refine (h.z (t.mul (h.sm r ha))).cg (fun x => ?_) rfl
  --> x : X  ⊢ 3 * (w (S a (y x)) * f x) + dt i (y x) (fun x => w (S a (y x)) * f x) x = …
  simp only [dt,Dmul (h.sm r ha) t.s,h.d r ha,nsq,Fin.sum_univ_three]; ring
lemma rinv : Rad (fun s => s⁻¹) (fun s => -(s^2)⁻¹) := fun s h => ⟨contDiffAt_id.inv h.ne',hasDerivAt_inv h.ne'⟩
lemma dsq (h : Sm f) (i y x) : dt i y (fun x => f x^2) x = 2*f x*dt i y f x := by
  simp only [dt,Dsq h,Fin.sum_univ_three]; /-> ⊢ y.ofLp 0 * (2 * f x * D i 0 f x) + y.ofLp 1 * (2 * f x * D i 1 f x) + y.ofLp 2 * (2 * f x * D i 2 f x) = 2 * f x * (y.ofLp 0 * D i 0 f x + y.ofLp 1 * D i 1 f x + y.ofLp 2 * D i 2 f x) -/ ring
lemma T.rk (t : T f) (i) : Integrable (fun x => √(K i f x)) := by
  have u : T (K i f) := by
    unfold K; simp only [Fin.sum_univ_three]
    --> ⊢ T fun x => D i 0 f x ^ 2 + D i 1 f x ^ 2 + D i 2 f x ^ 2
    exact ⟨((t.d i 0).sq.s.add (t.d i 1).sq.s).add (t.d i 2).sq.s,((t.d i 0).sq.c.add (t.d i 1).sq.c).add (t.d i 2).sq.c⟩
  exact u.s.continuous.sqrt.integrable_of_hasCompactSupport (u.c.comp_left Real.sqrt_zero)
lemma dts (ha : 0<a) (i y f x) : |(S a y)⁻¹*dt i y f x| ≤ √(K i f x) := by
  rw [abs_mul,abs_inv,abs_of_pos (Sp ha y),inv_mul_le_iff₀ (Sp ha y)]
  --> ⊢ |dt i y f x| ≤ S a y * √(K i f x)
  exact (dtb ..).trans (by gcongr; /-> ⊢ ‖y‖ ≤ S a y -/ apply Sg)
lemma cof (ha : 0<a) (y) : 3*(S a y)⁻¹+ -(S a y^2)⁻¹/S a y*‖y‖^2 ∈ Set.Icc (S a y)⁻¹ (3*(S a y)⁻¹) := by
  have := Sp ha y; have := Sg a y; have := norm_nonneg y
  --> this✝¹ : 0 < S a y;  this✝ : ‖y‖ ≤ S a y;  this : 0 ≤ ‖y‖
  constructor <;> field_simp <;> nlinarith
def an (n : ℕ) : ℝ := 1/(n+1)
lemma anp (n) : 0<an n := by unfold an; positivity
lemma Sl (y : Space) : Tendsto (fun n => S (an n) y) atTop (𝓝 ‖y‖) := by
  have : Tendsto an atTop (𝓝 0) := tendsto_one_div_add_atTop_nhds_zero_nat
  have h := ((this.pow 2).const_add (‖y‖^2)).sqrt
  rw [zero_pow two_ne_zero,add_zero,Real.sqrt_sq (norm_nonneg y)] at h; exact h
lemma Y.int (h : Y i y) (t : T f) : Integrable (fun x => ‖y x‖⁻¹*f x^2) := by
  have u (n) := t.sq.mul (h.sm rinv (anp n))
  --> u : ∀ (n : ℕ), T fun x => (S (an n) (y x))⁻¹ * f x ^ 2
  refine ⟨(h.s.continuous.norm.measurable.inv.mul t.sq.s.continuous.measurable).aestronglyMeasurable, ?_⟩
  --> ⊢ HasFiniteIntegral (fun x => ‖y x‖⁻¹ * f x ^ 2) volume
  have b (n) : ∫⁻ x, ‖(S (an n) (y x))⁻¹*f x^2‖ₑ ≤ ENNReal.ofReal (0+∫ x, √(K i (fun x => f x^2) x)) := by
    rw [← ofReal_integral_norm_eq_lintegral_enorm (u n).i]
    --> ⊢ ENNReal.ofReal (∫ (x : X), ‖(S (an n) (y x))⁻¹ * f x ^ 2‖) ≤ …
    refine ENNReal.ofReal_le_ofReal ((II (u n).i.norm).le ((h.z1 t.sq rinv (anp n)).add (II (t.sq.rk i))) fun x => ?_)
    --> x : X
    --> ⊢ ‖(S (an n) (y x))⁻¹ * f x ^ 2‖ ≤ (3 * (S (an n) (y x))⁻¹ + -(S (an n) (y x) ^ 2)⁻¹ / S (an n) (y x) * ‖y x‖ ^ 2) * f x ^ 2 + (S (an n) (y x))⁻¹ * dt i (y x) (fun x => f x ^ 2) x + √(K i (fun x => f x ^ 2) x)
    have := Sp (anp n) (y x)
    --> this : 0 < S (an n) (y x)
    rw [Real.norm_of_nonneg (by positivity)]
    --> ⊢ (S (an n) (y x))⁻¹ * f x ^ 2 ≤ …
    linarith [mul_le_mul_of_nonneg_right (cof (anp n) (y x)).1 (sq_nonneg (f x)), (abs_le.1 (dts (anp n) i (y x) (fun x => f x^2) x)).1]
  refine lt_of_le_of_lt (le_trans (le_of_eq (lintegral_congr_ae ?_)) ((lintegral_liminf_le (u:=atTop) fun n => (u n).s.continuous.measurable.enorm).trans (liminf_le_of_frequently_le' (Frequently.of_forall b)))) ENNReal.ofReal_lt_top
  --> ⊢ (fun a => ‖(fun x => ‖y x‖⁻¹ * f x ^ 2) a‖ₑ) =ᵐ[volume] fun a => liminf (fun i => ‖(S (an i) (y a))⁻¹ * f a ^ 2‖ₑ) atTop
  filter_upwards [h.n] with x hx
  --> x : X;  hx : y x ≠ 0
  --> ⊢ ‖‖y x‖⁻¹ * f x ^ 2‖ₑ = liminf (fun i => ‖(S (an i) (y x))⁻¹ * f x ^ 2‖ₑ) atTop
  exact (((Sl (y x)).inv₀ (norm_ne_zero_iff.2 hx)).mul_const _).enorm.liminf_eq.symm
lemma T.im (t : T f) {u : X → ℝ} (h : Integrable (fun x => u x*f x^2)) (s : Sm g) : Integrable (fun x => u x*(g x*f x^2)) := by
  have := h.integrableOn.continuousOn_mul s.continuous.continuousOn t.c
  --> this : IntegrableOn (fun x => g x * (u x * f x ^ 2)) (tsupport f) volume
  refine (this.integrable_of_forall_notMem_eq_zero fun x hx => by simp [image_eq_zero_of_notMem_tsupport hx]).congr (ae_of_all _ fun x => by ring)
lemma Y.z2 (h : Y i y) (t : T f) (hi : Integrable (fun x => ‖y x‖⁻¹*f x)) : I (fun x => 2*‖y x‖⁻¹*f x+dt i (y x) f x/‖y x‖) 0 := by
  have z (n) := h.z1 t rinv (anp n)
  --> z : ∀ (n : ℕ), I (fun x => (3 * (S (an n) (y x))⁻¹ + -(S (an n) (y x) ^ 2)⁻¹ / S (an n) (y x) * ‖y x‖ ^ 2) * f x + (S (an n) (y x))⁻¹ * dt i (y x) f x) 0
  constructor
  --> ⊢ Integrable (fun x => 2 * ‖y x‖⁻¹ * f x + dt i (y x) f x / ‖y x‖) volume
  · simp only [mul_assoc]
    --> ⊢ Integrable (fun x => 2 * (‖y x‖⁻¹ * f x) + dt i (y x) f x / ‖y x‖) volume
    refine (hi.const_mul 2).add ((t.rk i).mono' ?_ (ae_of_all _ fun x => dtu ..))
    --> ⊢ AEStronglyMeasurable (fun x => dt i (y x) f x / ‖y x‖) volume
    exact ((continuous_finset_sum _ fun k _ => (contDiff_euclidean.1 h.s k).continuous.mul (t.d i k).s.continuous).measurable.div h.s.continuous.norm.measurable).aestronglyMeasurable
  --> ⊢ ∫ (x : X), (fun x => 2 * ‖y x‖⁻¹ * f x + dt i (y x) f x / ‖y x‖) x = 0
  refine tendsto_nhds_unique (tendsto_integral_of_dominated_convergence (fun x => 3*‖‖y x‖⁻¹*f x‖+√(K i f x)) (fun n => (z n).1.1) ((hi.norm.const_mul 3).add (t.rk i)) (fun n => ?_) ?_) (tendsto_const_nhds.congr fun n => (z n).2.symm)
  --> n : ℕ
  --> ⊢ ∀ᵐ (a : X), ‖(3 * (S (an n) (y a))⁻¹ + -(S (an n) (y a) ^ 2)⁻¹ / S (an n) (y a) * ‖y a‖ ^ 2) * f a + (S (an n) (y a))⁻¹ * dt i (y a) f a‖ ≤ 3 * ‖‖y a‖⁻¹ * f a‖ + √(K i f a)
  all_goals filter_upwards [h.n] with x hx; have p := norm_pos_iff.2 hx
  --> x : X;  hx : y x ≠ 0;  p : 0 < ‖y x‖
  --> ⊢ ‖(3 * (S (an n) (y x))⁻¹ + -(S (an n) (y x) ^ 2)⁻¹ / S (an n) (y x) * ‖y x‖ ^ 2) * f x + (S (an n) (y x))⁻¹ * dt i (y x) f x‖ ≤ 3 * ‖‖y x‖⁻¹ * f x‖ + √(K i f x)
  · refine norm_add_le_of_le ?_ (dts (anp n) ..)
    --> ⊢ ‖(3 * (S (an n) (y x))⁻¹ + -(S (an n) (y x) ^ 2)⁻¹ / S (an n) (y x) * ‖y x‖ ^ 2) * f x‖ ≤ 3 * ‖‖y x‖⁻¹ * f x‖
    have c := cof (anp n) (y x)
    --> c : 3 * (S (an n) (y x))⁻¹ + -(S (an n) (y x) ^ 2)⁻¹ / S (an n) (y x) * ‖y x‖ ^ 2 ∈ Set.Icc (S (an n) (y x))⁻¹ (3 * (S (an n) (y x))⁻¹)
    rw [norm_mul,norm_mul,norm_inv,norm_norm,← mul_assoc,Real.norm_of_nonneg ((inv_pos.2 (Sp (anp n) _)).le.trans c.1)]
    --> ⊢ (3 * (S (an n) (y x))⁻¹ + -(S (an n) (y x) ^ 2)⁻¹ / S (an n) (y x) * ‖y x‖ ^ 2) * ‖f x‖ ≤ 3 * ‖y x‖⁻¹ * ‖f x‖
    exact mul_le_mul_of_nonneg_right (c.2.trans (by gcongr; apply Sg)) (norm_nonneg _)
  --> x : X;  hx : y x ≠ 0;  p : 0 < ‖y x‖
  --> ⊢ Tendsto (fun n => (3 * (S (an n) (y x))⁻¹ + -(S (an n) (y x) ^ 2)⁻¹ / S (an n) (y x) * ‖y x‖ ^ 2) * f x + (S (an n) (y x))⁻¹ * dt i (y x) f x) atTop (𝓝 (2 * ‖y x‖⁻¹ * f x + dt i (y x) f x / ‖y x‖))
  · have s := Sl (y x); have j := s.inv₀ p.ne'
    --> s : Tendsto (fun n => S (an n) (y x)) atTop (𝓝 ‖y x‖)
    --> j : Tendsto (fun x_1 => (S (an x_1) (y x))⁻¹) atTop (𝓝 ‖y x‖⁻¹)
    convert (((j.const_mul 3).add ((((s.pow 2).inv₀ (by positivity)).neg.div s p.ne').mul_const (‖y x‖^2))).mul_const (f x)).add (j.mul_const (dt i (y x) f x)) using 2
    --> ⊢ (3 * (S (an x✝) (y x))⁻¹ + -(S (an x✝) (y x) ^ 2)⁻¹ / S (an x✝) (y x) * ‖y x‖ ^ 2) * f x + (S (an x✝) (y x))⁻¹ * dt i (y x) f x = (3 * (S (an x✝) (y x))⁻¹ + ((fun x_1 => -(S (an x_1) (y x) ^ 2)⁻¹) / fun n => S (an n) (y x)) x✝ * ‖y x‖ ^ 2) * f x + (S (an x✝) (y x))⁻¹ * dt i (y x) f x
    all_goals first | rfl | (field_simp; ring)
lemma Y.cb (h : Y i y) (t : T f) : ∫ x, ‖y x‖⁻¹*f x^2 ≤ 1/64*(∫ x, K i f x)+16*∫ x, f x^2 := by
  have := (II (h.int t)).le ((((II (t.k i)).m (1/64)).add ((II t.sq.i).m 16)).add ((h.z2 t.sq (h.int t)).m (1/2))) fun x => by
    --> x : X
    --> ⊢ ‖y x‖⁻¹ * f x ^ 2 ≤ 1 / 64 * K i f x + 16 * f x ^ 2 + 1 / 2 * (2 * ‖y x‖⁻¹ * f x ^ 2 + dt i (y x) (fun x => f x ^ 2) x / ‖y x‖)
    have := pow_le_pow_left₀ (abs_nonneg _) (dtu i (y x) f x) 2
    --> this : |dt i (y x) f x / ‖y x‖| ^ 2 ≤ √(K i f x) ^ 2
    rw [sq_abs,Real.sq_sqrt (K0 ..)] at this
    --> this : (dt i (y x) f x / ‖y x‖) ^ 2 ≤ K i f x
    rw [dsq t.s]
    --> ⊢ ‖y x‖⁻¹ * f x ^ 2 ≤ 1 / 64 * K i f x + 16 * f x ^ 2 + 1 / 2 * (2 * ‖y x‖⁻¹ * f x ^ 2 + 2 * f x * dt i (y x) f x / ‖y x‖)
    linear_combination this/64 + sq_nonneg (dt i (y x) f x/‖y x‖/8+4*f x)
  --> this : ∫ (x : X), ‖y x‖⁻¹ * f x ^ 2 ≤ ((1 / 64 * ∫ (x : X), K i f x) + 16 * ∫ (x : X), f x ^ 2) + 1 / 2 * 0
  linarith

def pA : Space := !₂[0,0,-0.087]
def pB : Space := !₂[0,0,0.613]
abbrev mol := molecule 3 2 nuclei
def E0 := mol.groundEnergy - nuclearRepulsion nuclei
def U (y : Space) := 14*‖y-pA‖⁻¹+2*‖y-pB‖⁻¹
def Re (x : X) := ‖x 1-x 0‖⁻¹+‖x 2-x 0‖⁻¹+‖x 2-x 1‖⁻¹
lemma U0 (y) : 0 ≤ U y := by unfold U; /-> ⊢ 0 ≤ 14 * ‖y - pA‖⁻¹ + 2 * ‖y - pB‖⁻¹ -/ positivity
lemma Re0 (y) : 0 ≤ Re y := by unfold Re; positivity
def V (x : X) := Re x-U (x 0)-U (x 1)-U (x 2)-E0
def q (f : X → ℝ) (x : X) := (K 0 f x+K 1 f x+K 2 f x)/2+V x*f x^2
def Q (f : X → ℝ) := ∫ x, q f x
lemma ic (h : Integrable f) (e : ∀ x, f x=g x) : Integrable g := h.congr (ae_of_all _ e)
lemma T.u (t : T f) (i) : I (fun x => U (x i)*f x^2) (14*(∫ x, ‖x i-pA‖⁻¹*f x^2)+2*∫ x, ‖x i-pB‖⁻¹*f x^2) :=
  (((II ((Yn i pA).int t)).m 14).add ((II ((Yn i pB).int t)).m 2)).cg (fun x => by unfold U; ring) rfl
lemma T.re (t : T f) : Integrable (fun x => Re x*f x^2) :=
  ic ((((Ye 1 0 (by decide)).int t).add ((Ye 2 0 (by decide)).int t)).add ((Ye 2 1 (by decide)).int t)) fun x => by simp [Re]; /-> ⊢ ‖x 1 - x 0‖⁻¹ * f x ^ 2 + ‖x 2 - x 0‖⁻¹ * f x ^ 2 + ‖x 2 - x 1‖⁻¹ * f x ^ 2 = (‖x 1 - x 0‖⁻¹ + ‖x 2 - x 0‖⁻¹ + ‖x 2 - x 1‖⁻¹) * f x ^ 2 -/ ring
lemma T.iq (t : T f) : I (q f) (Q f) := II <|
  ic (((((((((II (t.k 0)).add (II (t.k 1))).add (II (t.k 2))).m (1/2)).add (II t.re)).sub (t.u 0)).sub (t.u 1)).sub (t.u 2)).sub ((II t.sq.i).m E0)).1 fun x => by unfold q V; /-> ⊢ 1 / 2 * (K 0 f x + K 1 f x + K 2 f x) + Re x * f x ^ 2 - U (x 0) * f x ^ 2 - U (x 1) * f x ^ 2 - U (x 2) * f x ^ 2 - E0 * f x ^ 2 = (K 0 f x + K 1 f x + K 2 f x) / 2 + (Re x - U (x 0) - U (x 1) - U (x 2) - E0) * f x ^ 2 -/ ring
lemma st (h : mol.IsState f) : T f := ⟨h.1,h.2.1⟩
lemma sn (h : mol.IsState f) : I (fun x => f x^2) 1 := ⟨(st h).sq.i,h.2.2.2⟩
lemma en (h : mol.IsState f) : mol.energy f = Q f+mol.groundEnergy := by
  refine (((st h).iq.add ((sn h).m mol.groundEnergy)).cg (fun x => ?_) (by ring)).2
  --> x : X  ⊢ q f x + mol.groundEnergy * f x ^ 2 = kinetic mol.mass f x + mol.potential x * f x ^ 2
  have a : Finset.Iio (0:Fin 3) = ∅ := by decide
  have b : Finset.Iio (1:Fin 3) = {0} := by decide
  have c : Finset.Iio (2:Fin 3) = {0,1} := by decide
  have p : mol.potential x = coulomb [(14,pA),(2,pB)] x+nuclearRepulsion nuclei := rfl
  have m (i) : mol.mass i = 1 := rfl
  simp only [p,m,coulomb,kinetic,q,V,K,D,ee,Fin.sum_univ_three,a,b,c,E0,U,Re]
  simp; ring
def big (f : X → ℝ) (x : X) := K 0 f x+K 1 f x+K 2 f x+(Re x+|E0|)*f x^2
lemma coer (h : mol.IsState f) : ∃ b, I (big f) b ∧ 0 ≤ b ∧ b ≤ 4*Q f+(4*E0+|E0|+3072) := by
  have t := st h
  --> t : T f
  have k := ((II (t.k 0)).add (II (t.k 1))).add (II (t.k 2))
  --> k : I (fun x => K 0 f x + K 1 f x + K 2 f x) (((∫ (x : X), K 0 f x) + ∫ (x : X), K 1 f x) + ∫ (x : X), K 2 f x)
  have e : Q f = _ := (((((((k.m (1/2)).add (II t.re)).sub (t.u 0)).sub (t.u 1)).sub (t.u 2)).sub ((sn h).m E0)).cg (g:=q f) (fun x => by unfold q V; ring) rfl).2
  --> e : Q f = (1 / 2 * (((∫ (x : X), K 0 f x) + ∫ (x : X), K 1 f x) + ∫ (x : X), K 2 f x) + ∫ (x : X), Re x * f x ^ 2) - ((14 * ∫ (x : X), ‖x 0 - pA‖⁻¹ * f x ^ 2) + 2 * ∫ (x : X), ‖x 0 - pB‖⁻¹ * f x ^ 2) - ((14 * ∫ (x : X), ‖x 1 - pA‖⁻¹ * f x ^ 2) + 2 * ∫ (x : X), ‖x 1 - pB‖⁻¹ * f x ^ 2) - ((14 * ∫ (x : X), ‖x 2 - pA‖⁻¹ * f x ^ 2) + 2 * ∫ (x : X), ‖x 2 - pB‖⁻¹ * f x ^ 2) - E0 * 1
  have r : 0 ≤ ∫ x, Re x*f x^2 := integral_nonneg fun x => mul_nonneg (Re0 x) (sq_nonneg _)
  have p (i) : 0 ≤ ∫ x, K i f x := integral_nonneg (K0 i f)
  have c (i p) := (Yn i p).cb t
  --> c : ∀ (i : Fin 3) (p : Space), ∫ (x : X), ‖x i - p‖⁻¹ * f x ^ 2 ≤ (1 / 64 * ∫ (x : X), K i f x) + 16 * ∫ (x : X), f x ^ 2
  refine ⟨_,((k.add (II t.re)).add ((sn h).m |E0|)).cg (fun x => by unfold big; ring) rfl,?_,?_⟩
  --> ⊢ 0 ≤ ((((∫ (x : X), K 0 f x) + ∫ (x : X), K 1 f x) + ∫ (x : X), K 2 f x) + ∫ (x : X), Re x * f x ^ 2) + |E0| * 1
  · linarith [p 0,p 1,p 2,abs_nonneg E0]
  --> ⊢ ((((∫ (x : X), K 0 f x) + ∫ (x : X), K 1 f x) + ∫ (x : X), K 2 f x) + ∫ (x : X), Re x * f x ^ 2) + |E0| * 1 ≤ 4 * Q f + (4 * E0 + |E0| + 3072)
  · linarith [c 0 pA,c 1 pA,c 2 pA,c 0 pB,c 1 pB,c 2 pB,(sn h).2]
def sw (x : X) : X := x ∘ Equiv.swap 0 1
@[simp] lemma sw0 (x) : sw x 0=x 1 := rfl
@[simp] lemma sw1 (x) : sw x 1=x 0 := rfl
@[simp] lemma sw2 (x) : sw x 2=x 2 := rfl
@[simp] lemma sww (x) : sw (sw x)=x := by funext i; /-> i : Fin 3  ⊢ sw (sw x) i = x i -/ fin_cases i <;> rfl
def An (f : X → ℝ) := ∀ x, f (sw x) = -f x
lemma sa (h : mol.IsState f) : An f := h.2.2.1 0 1 (by decide) (by decide)
lemma Dc (i k x) (c : ℝ) : D i k (fun _ => c) x=0 := by simp [D]
lemma nor (t : T f) (h : An f) (x) (hx : f x≠0) : ∃ c : ℝ, 0<c ∧ mol.IsState (fun x => c*f x) := by
  have p : 0<∫ x, f x^2 := t.sq.s.continuous.integral_pos_of_hasCompactSupport_nonneg_nonzero t.sq.c (fun x => sq_nonneg _) (pow_ne_zero 2 hx)
  refine ⟨(√(∫ x, f x^2))⁻¹,by positivity,(t.mul contDiff_const).s,(t.mul contDiff_const).c,?_,?_⟩
  --> ⊢ mol.Allowed fun x => (√(∫ (x : X), f x ^ 2))⁻¹ * f x
  · intro i j a b x
    --> hx : f x✝ ≠ 0;  i j : Fin 3;  a : i ≠ j;  b : ↑i < 2 ↔ ↑j < 2;  x : Fin 3 → Space
    --> ⊢ (fun x => (√(∫ (x : X), f x ^ 2))⁻¹ * f x) (x ∘ ⇑(Equiv.swap i j)) = -(fun x => (√(∫ (x : X), f x ^ 2))⁻¹ * f x) x
    have : Equiv.swap i j=Equiv.swap 0 1 := by revert i j; /-> ⊢ ∀ (i j : Fin 3), i ≠ j → (↑i < 2 ↔ ↑j < 2) → Equiv.swap i j = Equiv.swap 0 1 -/ decide
    rw [this]; change _*f (sw x)=_; rw [h]; /-> ⊢ (√(∫ (x : X), f x ^ 2))⁻¹ * -f x = -(fun x => (√(∫ (x : X), f x ^ 2))⁻¹ * f x) x -/ ring
  --> ⊢ ∫ (x : Fin 3 → Space), (fun x => (√(∫ (x : X), f x ^ 2))⁻¹ * f x) x ^ 2 = 1
  · simp only [mul_pow,integral_const_mul,inv_pow,Real.sq_sqrt p.le]; /-> ⊢ (∫ (x : X), f x ^ 2)⁻¹ * ∫ (a : Fin 3 → Space), f a ^ 2 = 1 -/ exact inv_mul_cancel₀ p.ne'
lemma Qp (t : T f) (h : An f) : 0 ≤ Q f := by
  by_cases z : ∀ x, f x=0
  --> z : ∀ (x : X), f x = 0
  · rw [funext z]; /-> ⊢ 0 ≤ Q fun x => 0 -/ simp [Q,q,K,Dc]
  --> z : ¬∀ (x : X), f x = 0
  obtain ⟨x,hx⟩ := not_forall.1 z
  --> x : X;  hx : ¬f x = 0
  obtain ⟨c,p,s⟩ := nor t h x hx
  --> c : ℝ;  p : 0 < c;  s : mol.IsState fun x => c * f x
  have l : mol.groundEnergy ≤ mol.energy _ := csInf_le ⟨mol.groundEnergy-(4*E0+|E0|+3072)/4,by
    --> ⊢ mol.groundEnergy - (4 * E0 + |E0| + 3072) / 4 ∈ lowerBounds (mol.energy '' {ψ | mol.IsState ψ})
    rintro _ ⟨g,hg,rfl⟩
    --> g : (Fin 3 → Space) → ℝ;  hg : g ∈ {ψ | mol.IsState ψ}
    --> ⊢ mol.groundEnergy - (4 * E0 + |E0| + 3072) / 4 ≤ mol.energy g
    obtain ⟨b,_,_,_⟩ := coer hg
    --> b : ℝ;  left✝¹ : I (big g) b;  left✝ : 0 ≤ b;  right✝ : b ≤ 4 * Q g + (4 * E0 + |E0| + 3072)
    linarith [en hg]⟩ ⟨_,s,rfl⟩
  --> l : mol.groundEnergy ≤ mol.energy fun x => c * f x
  have e := (st s).iq.le (t.iq.m (c^2)) fun x => by
    --> hx : ¬f x✝ = 0  ⊢ q (fun x => c * f x) x ≤ c ^ 2 * q f x
    simp only [q,K,Dmul contDiff_const t.s,Dc,Fin.sum_univ_three]; linarith
  --> e : (Q fun x => c * f x) ≤ c ^ 2 * Q f
  exact nonneg_of_mul_nonneg_right (by linarith [en s]) (pow_pos p 2)
lemma near (ha : 0<a) : ∃ f, mol.IsState f ∧ mol.energy f ≤ mol.groundEnergy+a := by
  let b : ContDiffBump (ee 0 0) := ⟨1,2,by norm_num,by norm_num⟩
  have t : T b := ⟨b.contDiff,b.hasCompactSupport⟩
  have s : Sm (fun x => b (sw x)) := t.s.comp (by unfold sw Function.comp; /-> ⊢ ContDiff ℝ ↑⊤ fun x x_1 => x ((Equiv.swap 0 1) x_1) -/ fun_prop)
  have u := (t.mul s).mul (g:=fun x => x 0 0-x 1 0) (by unfold Sm; /-> ⊢ ContDiff ℝ ↑⊤ fun x => (x 0).ofLp 0 - (x 1).ofLp 0 -/ fun_prop)
  --> u : T fun x => ((x 0).ofLp 0 - (x 1).ofLp 0) * (↑b (sw x) * ↑b x)
  obtain ⟨c,_,h⟩ := nor u (fun x => by simp; ring) (ee 0 0) (by
    --> ⊢ ((ee 0 0 0).ofLp 0 - (ee 0 0 1).ofLp 0) * (↑b (sw (ee 0 0)) * ↑b (ee 0 0)) ≠ 0
    rw [b.one_of_mem_closedBall,b.one_of_mem_closedBall]
    --> ⊢ ((ee 0 0 0).ofLp 0 - (ee 0 0 1).ofLp 0) * (1 * 1) ≠ 0
    · simp [ee]
    --> ⊢ ee 0 0 ∈ Metric.closedBall (ee 0 0) b.rIn
    · simp [b]
    --> ⊢ sw (ee 0 0) ∈ Metric.closedBall (ee 0 0) b.rIn
    · refine (dist_pi_le_iff zero_le_one).2 fun i => ?_
      --> i : Fin 3  ⊢ dist (sw (ee 0 0) i) (ee 0 0 i) ≤ 1
      fin_cases i <;> simp [ee])
  --> c : ℝ;  left✝ : 0 < c
  --> h : mol.IsState fun x => c * (((x 0).ofLp 0 - (x 1).ofLp 0) * (↑b (sw x) * ↑b x))
  obtain ⟨_,⟨f,h,rfl⟩,l⟩ := Real.lt_sInf_add_pos (s:=mol.energy '' {f | mol.IsState f}) ⟨_,_,h,rfl⟩ ha
  --> f : (Fin 3 → Space) → ℝ;  h : f ∈ {f | mol.IsState f}
  --> l : mol.energy f < sInf (mol.energy '' {f | mol.IsState f}) + a
  exact ⟨f,h,l.le⟩
def swL : X ≃L[ℝ] X := LinearEquiv.toContinuousLinearEquiv
  {toFun:=sw,invFun:=sw,left_inv:=sww,right_inv:=sww,map_add':=fun _ _ => rfl,map_smul':=fun _ _ => rfl}
lemma Qd (t : T f) (h : ∀ x, x ∈ tsupport f → sw x ∉ tsupport f) : 0 ≤ Q f := by
  have u : T (fun x => f (sw x)) := ⟨t.s.comp swL.contDiff,t.c.comp_homeomorph swL.toHomeomorph⟩
  have v : T (fun x => f x-f (sw x)) := ⟨t.s.sub u.s,t.c.sub u.c⟩
  have p := Qp v (fun x => by simp)
  --> p : 0 ≤ Q fun x => f x - f (sw x)
  have m : MeasurePreserving sw := by
    convert (volume_measurePreserving_piCongrLeft (fun _ : Fin 3 => Space) (Equiv.swap 0 1)).symm using 1
    --> ⊢ MeasurableSpace.pi = MeasureSpace.pi.toMeasurableSpace
    all_goals rfl
  have j : I (fun x => q f (sw x)) (Q f) := ⟨m.integrable_comp_of_integrable t.iq.1,m.integral_comp swL.toHomeomorph.measurableEmbedding _⟩
  have d (i k x) : D i k (fun x => f x-f (sw x)) x=D i k f x-D (Equiv.swap 0 1 i) k f (sw x) := by
    have e : sw (ee i k)=ee (Equiv.swap 0 1 i) k := by funext j; /-> j : Fin 3  ⊢ sw (ee i k) j = ee ((Equiv.swap 0 1) i) k j -/ fin_cases i <;> fin_cases j <;> rfl
    unfold D; rw [← e]
    --> ⊢ (fderiv ℝ (fun x => f x - f (sw x)) x) (ee i k) = (fderiv ℝ f x) (ee i k) - (fderiv ℝ f (sw x)) (sw (ee i k))
    exact congrArg (· (ee i k)) ((df t.s x).hasFDerivAt.sub ((df t.s (swL x)).hasFDerivAt.comp x swL.hasFDerivAt)).fderiv
  have z (x) (h : x ∉ tsupport f) : f x=0 ∧ ∀ i k, D i k f x=0 := ⟨image_eq_zero_of_notMem_tsupport h,by simp [D,fderiv_of_notMem_tsupport ℝ h]⟩
  have := v.iq.le (t.iq.add j) fun x => by
    --> x : X  ⊢ q (fun x => f x - f (sw x)) x ≤ q f x + q f (sw x)
    have e : V (sw x)=V x := by simp [V,Re,norm_sub_rev (x 0) (x 1)]; /-> ⊢ ‖x 1 - x 0‖⁻¹ + ‖x 2 - x 1‖⁻¹ + ‖x 2 - x 0‖⁻¹ - U (x 1) - U (x 0) = ‖x 1 - x 0‖⁻¹ + ‖x 2 - x 0‖⁻¹ + ‖x 2 - x 1‖⁻¹ - U (x 0) - U (x 1) -/ ring
    have e2 : Equiv.swap (0:Fin 3) 1 2=2 := rfl
    rcases imp_iff_not_or.1 (h x) with h|h <;> simp [q,K,d,(z _ h).1,(z _ h).2,e,e2] <;> linarith
  --> this : (Q fun x => f x - f (sw x)) ≤ Q f + Q f
  linarith
def af (c : Fin 3 → ℝ) (b x : X) : X := fun i => c i • x i+b i
lemma aff (c : Fin 3 → ℝ) (b : X) (hc : ∀ i, c i≠0) (t : T f) : T (fun x => f (af c b x)) ∧
    (∀ i x, K i (fun x => f (af c b x)) x=c i^2*K i f (af c b x)) ∧
    ∀ {g a}, I g a → 0 ≤ Q (fun x => f (af c b x)) → (∀ x, q (fun x => f (af c b x)) x ≤ g (af c b x)) → 0 ≤ a := by
  let L : X ≃L[ℝ] X := (LinearEquiv.piCongrRight fun i => LinearEquiv.smulOfNeZero ℝ Space (c i) (hc i)).toContinuousLinearEquiv
  have u : T (fun x => f (af c b x)) := ⟨t.s.comp (L.contDiff.add (contDiff_const (c:=b))),t.c.comp_homeomorph (L.toHomeomorph.trans (Homeomorph.addRight b))⟩
  refine ⟨u,fun i x => ?_,fun {g a} h p l => ?_⟩
  --> i : Fin 3;  x : X  ⊢ K i (fun x => f (af c b x)) x = c i ^ 2 * K i f (af c b x)
  · have d (k) : D i k (fun x => f (af c b x)) x=c i*D i k f (af c b x) := by
      have e : L (ee i k)=c i • ee i k := by
        funext j; change c j • ee i k j=c i • ee i k j
        --> j : Fin 3
        by_cases h : j=i <;> simp [ee,h]
      refine (congrArg (· (ee i k)) ((df t.s (L x+b)).hasFDerivAt.comp x (L.hasFDerivAt.add_const b)).fderiv).trans ?_
      --> ⊢ (fderiv ℝ f (L x + b) ∘SL ↑L) (ee i k) = c i * D i k f (af c b x)
      change fderiv ℝ f _ (L _) = _
      --> ⊢ (fderiv ℝ f (L x + b)) (L (ee i k)) = c i * D i k f (af c b x)
      rw [e,map_smul]; /-> ⊢ c i • (fderiv ℝ f (L x + b)) (ee i k) = c i * D i k f (af c b x) -/ rfl
    simp only [K,d,mul_pow,Finset.mul_sum]
  --> g : X → ℝ;  a : ℝ;  h : I g a;  p : 0 ≤ Q fun x => f (af c b x)
  --> l : ∀ (x : X), q (fun x => f (af c b x)) x ≤ g (af c b x)
  · have e := Measure.isAddLeftInvariant_eq_smul (Measure.map L volume) (volume : Measure X)
    --> e : Measure.map (⇑L) volume = (Measure.map (⇑L) volume).addHaarScalarFactor volume • volume
    have o := Measure.addHaarScalarFactor_pos_of_isAddHaarMeasure (Measure.map L volume) (volume : Measure X)
    --> o : 0 < (Measure.map (⇑L) volume).addHaarScalarFactor volume
    generalize Measure.addHaarScalarFactor (Measure.map L volume) (volume : Measure X) = J at e o
    --> J : NNReal;  e : Measure.map (⇑L) volume = J • volume;  o : 0 < J
    have m : MeasurableEmbedding L := L.toHomeomorph.measurableEmbedding
    have j : I (fun x => g (L x+b)) (J*a) := by
      constructor
      --> ⊢ Integrable (fun x => g (L x + b)) volume
      · apply (m.integrable_map_iff (g:=fun x => g (x+b))).1
        --> ⊢ Integrable (fun x => g (x + b)) (Measure.map (⇑L) volume)
        rw [e]; /-> ⊢ Integrable (fun x => g (x + b)) (J • volume) -/ exact (h.1.comp_add_right b).smul_measure_nnreal
      --> ⊢ ∫ (x : X), (fun x => g (L x + b)) x = ↑J * a
      · rw [← m.integral_map (fun x => g (x+b)),e,integral_smul_nnreal_measure,integral_add_right_eq_self,h.2]; /-> ⊢ J • a = ↑J * a -/ rfl
    exact nonneg_of_mul_nonneg_right (p.trans (u.iq.le j l)) o
def vir (s : ℝ) (i : Fin 3) (f : X → ℝ) (x : X) := (1+s)/2*K i f x-14*(‖x i-pA‖⁻¹*f x^2)-2/(1-s)*(‖x i-pB‖⁻¹*f x^2)
lemma T.vi (t : T f) (s i) : I (vir s i f) (∫ x, vir s i f x) :=
  II ((((II (t.k i)).m _).sub ((II ((Yn i pA).int t)).m _)).sub ((II ((Yn i pB).int t)).m _)).1
lemma virial (t : T f) (h : An f) {s : ℝ} (p : 0<s) (l : 0<1-s) : ∑ i, ∫ x, vir s i f x ≤ Q f/(1-s) := by
  obtain ⟨u,k,H⟩ := aff (fun _ => s) (fun _ => pA-s • pA) (fun _ => p.ne') t
  --> u : T fun x => f (af (fun x => s) (fun x => pA - s • pA) x)
  --> k : ∀ (i : Fin 3) (x : X), K i (fun x => f (af (fun x => s) (fun x => pA - s • pA) x)) x = s ^ 2 * K i f (af (fun x => s) (fun x => pA - s • pA) x)
  --> H : ∀ {g : X → ℝ} {a : ℝ}, I g a → (0 ≤ Q fun x => f (af (fun x => s) (fun x => pA - s • pA) x)) → (∀ (x : X), q (fun x => f (af (fun x => s) (fun x => pA - s • pA) x)) x ≤ g (af (fun x => s) (fun x => pA - s • pA) x)) → 0 ≤ a
  have := H (t.iq.sub ((((t.vi s 0).m (1-s)).add ((t.vi s 1).m (1-s))).add ((t.vi s 2).m (1-s)))) (Qp u fun x => h (af (fun _ => s) (fun _ => pA-s • pA) x)) fun x => by
    --> x : X
    --> ⊢ q (fun x => f (af (fun x => s) (fun x => pA - s • pA) x)) x ≤ q f (af (fun x => s) (fun x => pA - s • pA) x) - ((1 - s) * vir s 0 f (af (fun x => s) (fun x => pA - s • pA) x) + (1 - s) * vir s 1 f (af (fun x => s) (fun x => pA - s • pA) x) + (1 - s) * vir s 2 f (af (fun x => s) (fun x => pA - s • pA) x))
    simp only [q,k]
    set z := af (fun _ => s) (fun _ => pA-s • pA) x
    --> ⊢ (s ^ 2 * K 0 f z + s ^ 2 * K 1 f z + s ^ 2 * K 2 f z) / 2 + V x * f z ^ 2 ≤ (K 0 f z + K 1 f z + K 2 f z) / 2 + V z * f z ^ 2 - ((1 - s) * vir s 0 f z + (1 - s) * vir s 1 f z + (1 - s) * vir s 2 f z)
    have n (a b : Space) (e : b=s • a) : ‖a‖⁻¹=s*‖b‖⁻¹ := by
      rw [e,norm_smul,Real.norm_of_nonneg p.le,mul_inv,mul_inv_cancel_left₀ p.ne']
    have a (i) := n (x i-pA) (z i-pA) (by simp only [z,af]; /-> i : Fin 3  ⊢ s • x i + (pA - s • pA) - pA = s • (x i - pA) -/ module)
    --> a : ∀ (i : Fin 3), ‖x i - pA‖⁻¹ = s * ‖z i - pA‖⁻¹
    have b (i j) := n (x i-x j) (z i-z j) (by simp only [z,af]; /-> i j : Fin 3  ⊢ s • x i + (pA - s • pA) - (s • x j + (pA - s • pA)) = s • (x i - x j) -/ module)
    --> b : ∀ (i j : Fin 3), ‖x i - x j‖⁻¹ = s * ‖z i - z j‖⁻¹
    have r : Re x ≤ Re z := by
      have : Re x=s*Re z := by simp only [Re,b]; /-> ⊢ s * ‖z 1 - z 0‖⁻¹ + s * ‖z 2 - z 0‖⁻¹ + s * ‖z 2 - z 1‖⁻¹ = s * (‖z 1 - z 0‖⁻¹ + ‖z 2 - z 0‖⁻¹ + ‖z 2 - z 1‖⁻¹) -/ ring
      nlinarith [Re0 z]
    have c (i) : (1-s)*vir s i f z ≤ (1-s^2)/2*K i f z+(U (x i)-U (z i))*f z^2 := by
      have e : (1-s)*(2/(1-s))=2 := by field_simp
      have : 0 ≤ ‖x i-pB‖⁻¹*f z^2 := by positivity
      unfold vir U; rw [a]
      --> ⊢ (1 - s) * ((1 + s) / 2 * K i f z - 14 * (‖z i - pA‖⁻¹ * f z ^ 2) - 2 / (1 - s) * (‖z i - pB‖⁻¹ * f z ^ 2)) ≤ (1 - s ^ 2) / 2 * K i f z + (14 * (s * ‖z i - pA‖⁻¹) + 2 * ‖x i - pB‖⁻¹ - (14 * ‖z i - pA‖⁻¹ + 2 * ‖z i - pB‖⁻¹)) * f z ^ 2
      linear_combination 2*this-(‖z i-pB‖⁻¹*f z^2)*e
    unfold V
    --> ⊢ … + (Re x - U (x 0) - U (x 1) - U (x 2) - E0) * f z ^ 2 ≤ (K 0 f z + K 1 f z + K 2 f z) / 2 + (Re z - U (z 0) - U (z 1) - U (z 2) - E0) * f z ^ 2 - …
    linarith [c 0,c 1,c 2,mul_le_mul_of_nonneg_right r (sq_nonneg (f z))]
  --> this : 0 ≤ Q f - ((((1 - s) * ∫ (x : X), vir s 0 f x) + (1 - s) * ∫ (x : X), vir s 1 f x) + (1 - s) * ∫ (x : X), vir s 2 f x)
  rw [le_div_iff₀ l,Fin.sum_univ_three]; /-> ⊢ (((∫ (x : X), vir s 0 f x) + ∫ (x : X), vir s 1 f x) + ∫ (x : X), vir s 2 f x) * (1 - s) ≤ Q f -/ linarith
def Vr (i : Fin 3) (x : X) := ‖x (i+1)-x (i+2)‖⁻¹-U (x (i+1))-U (x (i+2))-E0
def qr (i : Fin 3) (f : X → ℝ) (x : X) := (K (i+1) f x+K (i+2) f x)/2+Vr i x*f x^2
lemma qs (i f x) : q f x=qr i f x+K i f x/2+(‖x i-x (i+1)‖⁻¹+‖x i-x (i+2)‖⁻¹-U (x i))*f x^2 := by
  fin_cases i <;> simp [q,qr,V,Vr,Re,norm_sub_rev (x 0) (x 1),norm_sub_rev (x 0) (x 2),norm_sub_rev (x 1) (x 2)] <;> ring
lemma n1 : ∀ i : Fin 3, i+1≠i := by decide
lemma n2 : ∀ i : Fin 3, i+2≠i := by decide
lemma T.ir (t : T f) (i) : I (qr i f) (∫ x, qr i f x) := II <|
  ic (((((((II (t.k (i+1))).add (II (t.k (i+2)))).m (1/2)).add (II ((Ye (i+1) (i+2) (by simp)).int t))).sub (t.u (i+1))).sub (t.u (i+2))).sub ((II t.sq.i).m E0)).1 fun x => by unfold qr Vr; /-> ⊢ 1 / 2 * (K (i + 1) f x + K (i + 2) f x) + ‖x (i + 1) - x (i + 2)‖⁻¹ * f x ^ 2 - U (x (i + 1)) * f x ^ 2 - U (x (i + 2)) * f x ^ 2 - E0 * f x ^ 2 = (K (i + 1) f x + K (i + 2) f x) / 2 + (‖x (i + 1) - x (i + 2)‖⁻¹ - U (x (i + 1)) - U (x (i + 2)) - E0) * f x ^ 2 -/ ring
lemma ion (t : T f) (i) (h : i=2 → An f) : 0 ≤ ∫ x, qr i f x := by
  obtain ⟨R,R0,hR⟩ := t.c.isBounded.exists_pos_norm_le
  --> R : ℝ;  R0 : R > 0;  hR : ∀ x ∈ tsupport f, ‖x‖ ≤ R
  obtain ⟨b,hb⟩ := exists_norm_eq Space (show 0 ≤ R+1 by linarith)
  --> b : Space;  hb : ‖b‖ = R + 1
  have A (n : ℝ) (p : 0<n) : 0 ≤ (∫ x, qr i f x)+(n+R)⁻¹^2/2*(∫ x, K i f x)+2*n⁻¹*∫ x, f x^2 := by
    let c : Fin 3 → ℝ := fun j => if j=i then (n+R)⁻¹ else 1
    obtain ⟨u,k,H⟩ := aff c (Pi.single i b) (fun j => by dsimp [c]; split_ifs <;> positivity) t
    --> u : T fun x => f (af c (Pi.single i b) x)
    --> k : ∀ (i_1 : Fin 3) (x : X), K i_1 (fun x => f (af c (Pi.single i b) x)) x = c i_1 ^ 2 * K i_1 f (af c (Pi.single i b) x)
    --> H : ∀ {g : X → ℝ} {a : ℝ}, I g a → (0 ≤ Q fun x => f (af c (Pi.single i b) x)) → (∀ (x : X), q (fun x => f (af c (Pi.single i b) x)) x ≤ g (af c (Pi.single i b) x)) → 0 ≤ a
    set F := af c (Pi.single i b)
    have o (x j) (h : j≠i) : F x j=x j := by simp [F,af,c,h]
    have far (x) (hx : F x ∈ tsupport f) (j) (hj : j≠i) : n+‖x j‖ ≤ ‖x i‖ := by
      have a (j) := (norm_le_pi_norm (F x) j).trans (hR _ hx)
      --> a : ∀ (j : Fin 3), ‖F x j‖ ≤ R
      have a1 := a j; rw [o x j hj] at a1
      --> a1 : ‖x j‖ ≤ R
      have e : F x i-b=(n+R)⁻¹ • x i := by simp [F,af,c]
      have l := norm_sub_norm_le b (F x i)
      --> l : ‖b‖ - ‖F x i‖ ≤ ‖b - F x i‖
      rw [norm_sub_rev,e,norm_smul,Real.norm_of_nonneg (by positivity)] at l
      --> l : ‖b‖ - ‖F x i‖ ≤ (n + R)⁻¹ * ‖x i‖
      have : 1 ≤ (n+R)⁻¹*‖x i‖ := by linarith [a i]
      rw [le_inv_mul_iff₀ (by positivity)] at this; /-> this : (n + R) * 1 ≤ ‖x i‖ -/ linarith
    refine H (((t.ir i).add ((II (t.k i)).m _)).add ((II t.sq.i).m _)) ?_ fun x => ?_
    --> ⊢ 0 ≤ Q fun x => f (F x)
    · by_cases e : i=2
      --> e : i = 2
      · refine Qp u fun x => ?_
        --> x : X  ⊢ f (F (sw x)) = -f (F x)
        beta_reduce; rw [← h e]; congr 1; funext j; /-> j : Fin 3  ⊢ F (sw x) j = sw (F x) j -/ fin_cases j <;> simp [F,af,c,e]
      --> e : ¬i = 2
      · refine Qd u fun x a b => ?_
        --> hb : ‖b✝‖ = R + 1;  x : X;  a : x ∈ tsupport fun x => f (F x);  b : sw x ∈ tsupport fun x => f (F x)
        --> ⊢ False
        have s : tsupport (fun x => f (F x)) ⊆ F ⁻¹' tsupport f := closure_minimal (fun x hx => subset_tsupport f hx) ((isClosed_tsupport f).preimage (by unfold F af; /-> ⊢ Continuous fun x i_1 => c i_1 • x i_1 + Pi.single i b✝ i_1 -/ fun_prop))
        have a := far _ (s a); have b := far _ (s b)
        --> hb : ‖b✝¹‖ = R + 1;  a : ∀ (j : Fin 3), j ≠ i → n + ‖x j‖ ≤ ‖x i‖
        --> b : ∀ (j : Fin 3), j ≠ i → n + ‖sw x j‖ ≤ ‖sw x i‖
        obtain rfl|rfl : i=0 ∨ i=1 := by omega
        · have a := a 1 (by decide); have b := b 1 (by decide); simp at b; /-> hb : ‖b✝²‖ = R + 1;  a : n + ‖x 1‖ ≤ ‖x 0‖;  b : n + ‖x 0‖ ≤ ‖x 1‖ -/ linarith
        · have a := a 0 (by decide); have b := b 0 (by decide); simp at b; /-> hb : ‖b✝²‖ = R + 1;  a : n + ‖x 0‖ ≤ ‖x 1‖;  b : n + ‖x 1‖ ≤ ‖x 0‖ -/ linarith
    --> x : X
    --> ⊢ q (fun x => f (F x)) x ≤ qr i f (F x) + (n + R)⁻¹ ^ 2 / 2 * K i f (F x) + 2 * n⁻¹ * f (F x) ^ 2
    · rw [qs i]; simp only [qr,k,Vr,o _ _ (n1 i),o _ _ (n2 i)]
      simp only [c,if_neg (n1 i),if_neg (n2 i),if_true]
      by_cases z : f (F x)=0
      --> z : f (F x) = 0  ⊢ (long)
      · rw [z]; /-> ⊢ (1 ^ 2 * K (i + 1) f (F x) + 1 ^ 2 * K (i + 2) f (F x)) / 2 + (‖x (i + 1) - x (i + 2)‖⁻¹ - U (x (i + 1)) - U (x (i + 2)) - E0) * 0 ^ 2 + (n + R)⁻¹ ^ 2 * K i f (F x) / 2 + (‖x i - x (i + 1)‖⁻¹ + ‖x i - x (i + 2)‖⁻¹ - U (x i)) * 0 ^ 2 ≤ (K (i + 1) f (F x) + K (i + 2) f (F x)) / 2 + (‖x (i + 1) - x (i + 2)‖⁻¹ - U (x (i + 1)) - U (x (i + 2)) - E0) * 0 ^ 2 + (n + R)⁻¹ ^ 2 / 2 * K i f (F x) + 2 * n⁻¹ * 0 ^ 2 -/ linarith
      --> z : ¬f (F x) = 0  ⊢ (long)
      have l (j) (hj : j≠i) : ‖x i-x j‖⁻¹*f (F x)^2 ≤ n⁻¹*f (F x)^2 := by
        gcongr; /-> ⊢ n ≤ ‖x i - x j‖ -/ linarith [far x (subset_tsupport f z) j hj,norm_sub_norm_le (x i) (x j)]
      linarith [l _ (n1 i),l _ (n2 i),mul_nonneg (U0 (x i)) (sq_nonneg (f (F x)))]
  have a : Tendsto (fun n : ℝ => n⁻¹) atTop (𝓝 0) := tendsto_inv_atTop_zero
  have b := a.comp (tendsto_atTop_add_const_right _ R tendsto_id)
  --> hb : ‖b✝‖ = R + 1;  b : Tendsto ((fun n => n⁻¹) ∘ fun x => id x + R) atTop (𝓝 0)
  simpa using ge_of_tendsto (((((b.pow 2).div_const 2).mul_const (∫ x, K i f x)).const_add (∫ x, qr i f x)).add ((a.const_mul 2).mul_const (∫ x, f x^2))) ((eventually_gt_atTop 0).mono A)
lemma Do (u : Space → ℝ) (s : Sm (fun x => u (x i))) {j} (h : j≠i) (k x) : D j k (fun x => u (x i)) x=0 := by
  apply Dl s; /-> ⊢ HasDerivAt (fun t => u ((x + t • ee j k) i)) 0 0 -/ simpa [ee,h.symm] using hasDerivAt_const (0:ℝ) (u (x i))
lemma koop (t : T f) (h : An f) (u : Space → ℝ) (s : Sm (fun x => u (x i))) (p : ∀ y, 0<u y) :
    ∃ b, 0 ≤ b ∧ I (fun x => u (x i)*qr i f x) b := by
  have r : Sm (fun x => √(u (x i))) := s.sqrt fun x => (p _).ne'
  refine ⟨_,ion (t.mul r) i (by rintro rfl x; simp [h x]),((t.mul r).ir i).cg (fun x => ?_) rfl⟩
  --> x : X  ⊢ qr i (fun x => √(u (x i)) * f x) x = u (x i) * qr i f x
  simp only [qr,K,Dmul r t.s,Do (fun y => √(u y)) r (n1 i),Do (fun y => √(u y)) r (n2 i),zero_mul,zero_add,mul_pow,Real.sq_sqrt (p _).le,← Finset.mul_sum]; /-> ⊢ (u (x i) * ∑ i_1, D (i + 1) i_1 f x ^ 2 + u (x i) * ∑ i_1, D (i + 2) i_1 f x ^ 2) / 2 + Vr i x * (u (x i) * f x ^ 2) = u (x i) * ((∑ k, D (i + 1) k f x ^ 2 + ∑ k, D (i + 2) k f x ^ 2) / 2 + Vr i x * f x ^ 2) -/ ring
def FF : Filter (X → ℝ) := comap Q (𝓝 0) ⊓ 𝓟 {f | mol.IsState f}
lemma Fs : ∀ᶠ f in FF, mol.IsState f := mem_inf_of_right (mem_principal_self _)
lemma Fq (ha : 0<a) : ∀ᶠ f in FF, Q f<a := mem_inf_of_left (preimage_mem_comap (Iio_mem_nhds ha))
lemma Dadd (h : Sm f) (hg : Sm g) (i k x) : D i k (fun x => f x+g x) x=D i k f x+D i k g x := by
  simp [D,fderiv_fun_add (df h x) (df hg x)]
lemma stat (s : Sm g) (sy : ∀ x, g (sw x)=g x) (C : ℝ) (b : ∀ x, |g x| ≤ C) (d : ∀ i k x, |D i k g x| ≤ C) :
    ∀ᶠ f in FF, ∀ {h a}, I h a → (∀ x, h x ≤ g x*q f x+f x/2*∑ i, ∑ k, D i k g x*D i k f x) → a ≤ 1/100 := by
  obtain ⟨e,e0,he⟩ := exists_pos_mul_lt (show (0:ℝ)<1/100 by norm_num) (C^2*(13+(4*E0+|E0|+3072)))
  --> e : ℝ;  e0 : 0 < e;  he : C ^ 2 * (13 + (4 * E0 + |E0| + 3072)) * e < 1 / 100
  filter_upwards [Fs,Fq one_pos,Fq (show 0<e/100 by positivity)] with f hf q1 q2 h a ia l
  --> f : X → ℝ;  hf : mol.IsState f;  q1 : Q f < 1;  q2 : Q f < e / 100;  h : X → ℝ;  a : ℝ;  ia : I h a
  --> l : ∀ (x : X), h x ≤ g x * q f x + f x / 2 * ∑ i, ∑ k, D i k g x * D i k f x
  have t := st hf
  --> t : T f
  obtain ⟨B,iB,_,lB⟩ := coer hf
  --> B : ℝ;  iB : I (big f) B;  left✝ : 0 ≤ B;  lB : B ≤ 4 * Q f + (4 * E0 + |E0| + 3072)
  have bd := (t.mul s).iq.le ((iB.add ((sn hf).m 9)).m (C^2)) fun x => by
    --> x : X  ⊢ q (fun x => g x * f x) x ≤ C ^ 2 * (big f x + 9 * f x ^ 2)
    have g2 : g x^2 ≤ C^2 := sq_le_sq.2 ((b x).trans (le_abs_self _))
    have A (i k) : D i k (fun x => g x*f x) x^2 ≤ 2*C^2*(f x^2+D i k f x^2) := by
      rw [Dmul s t.s]
      --> ⊢ (D i k g x * f x + g x * D i k f x) ^ 2 ≤ 2 * C ^ 2 * (f x ^ 2 + D i k f x ^ 2)
      linarith [sq_nonneg (D i k g x*f x-g x*D i k f x),mul_le_mul_of_nonneg_right g2 (sq_nonneg (D i k f x)),mul_le_mul_of_nonneg_right (sq_le_sq.2 ((d i k x).trans (le_abs_self _))) (sq_nonneg (f x))]
    have v : V x ≤ Re x+|E0| := by unfold V; /-> ⊢ Re x - U (x 0) - U (x 1) - U (x 2) - E0 ≤ Re x + |E0| -/ linarith [U0 (x 0),U0 (x 1),U0 (x 2),neg_abs_le E0]
    have := mul_le_mul_of_nonneg_right (mul_le_mul v g2 (sq_nonneg _) (add_nonneg (Re0 x) (abs_nonneg _))) (sq_nonneg (f x))
    --> this : V x * g x ^ 2 * f x ^ 2 ≤ (Re x + |E0|) * C ^ 2 * f x ^ 2
    simp only [q,big,K,Fin.sum_univ_three]
    linarith [A 0 0,A 0 1,A 0 2,A 1 0,A 1 1,A 1 2,A 2 0,A 2 1,A 2 2]
  --> bd : (Q fun x => g x * f x) ≤ C ^ 2 * (B + 9 * 1)
  have s1 : Sm (fun x => -e*g x) := contDiff_const.mul s
  have s2 : Sm (fun x => 1+ -e*g x) := contDiff_const.add s1
  have p := Qp (t.mul s2) (fun x => by simp [sy x,sa hf x])
  --> p : 0 ≤ Q fun x => (1 + -e * g x) * f x
  have m := ((t.mul s2).iq.add (ia.m (2*e))).le (t.iq.add ((t.mul s).iq.m (e^2))) fun x => by
    --> x : X  ⊢ q (fun x => (1 + -e * g x) * f x) x + 2 * e * h x ≤ q f x + e ^ 2 * q (fun x => g x * f x) x
    have := mul_le_mul_of_nonneg_left (l x) e0.le
    --> this : e * h x ≤ e * (g x * q f x + f x / 2 * ∑ i, ∑ k, D i k g x * D i k f x)
    simp only [q,K,Dmul s2 t.s,Dmul s t.s,Dadd contDiff_const s1,Dmul contDiff_const s,Dc,Fin.sum_univ_three] at this ⊢
    linear_combination 2*this
  --> m : (Q fun x => (1 + -e * g x) * f x) + 2 * e * a ≤ Q f + e ^ 2 * Q fun x => g x * f x
  have : Q (fun x => g x*f x) ≤ C^2*(13+(4*E0+|E0|+3072)) := by nlinarith [sq_nonneg C]
  have := mul_le_mul_of_nonneg_left this (sq_nonneg e)
  --> this : (e ^ 2 * Q fun x => g x * f x) ≤ e ^ 2 * (C ^ 2 * (13 + (4 * E0 + |E0| + 3072)))
  exact le_of_mul_le_mul_left (by linarith [mul_lt_mul_of_pos_left he e0]) e0
lemma AB (y : Space) : 7/10-‖y-pA‖ ≤ ‖y-pB‖ := by
  have : ‖pA-pB‖^2=49/100 := by rw [nsq]; simp [Fin.sum_univ_three,pA,pB]; /-> ⊢ (-87e-3 - 0.613) ^ 2 = 49 / 100 -/ norm_num
  have : 7/10 ≤ ‖pA-pB‖ := by nlinarith [norm_nonneg (pA-pB)]
  linarith [norm_sub_le_norm_sub_add_norm_sub pA y pB,norm_sub_rev pA y]
structure Cert (σ l k A : ℝ) where
  (w w1 w2 M M1 n n1 d : ℝ → ℝ)
  r0 : Rad w w1
  r1 : Rad w1 w2
  rM : Rad M M1
  rn : Rad n n1
  bd : ∀ a, 0<a → ∃ C, ∀ s, a ≤ s → |w s| ≤ C ∧ |w1 s| ≤ C
  h0 : ∀ s, 0<s → 0 ≤ w s-1/1000000
  h1 : ∀ s, 0<s → 0 ≤ 2*M s-14*w s-14*l
  h2 : ∀ s, 0<s → 0 ≤ -M1 s
  h3 : ∀ s, 0<s → 0 ≤ n s
  h4 : ∀ s, 0<s → 0 ≤ n1 s
  h5 : ∀ s, 0<s → 0 ≤ d s
  h6 : ∀ s, 0<s → 0 ≤ d s*(7/10-s)+n s-2*w s-l*(2/(1-σ))
  h7 : ∀ s, 0<s → 0 ≤ (w2 s-w1 s/s)/s^2-3*k/s^5+10^20
  h8 : ∀ s, 0<s → 0 ≤ (A-(w2 s+2*w1 s/s)/4+(2*M s-14*w s-14*l)/s+M1 s-d s-n1 s/2)*(w s/2+l*(1+σ)/2)-(M s+n s/2)^2
def kd (w v : ℝ → ℝ) (a : ℝ) (i : Fin 3) (f : X → ℝ) (x : X) :=
  w (S a (x i-pA))*(K i f x/2-U (x i)*f x^2)+v (S a (x i-pA))/S a (x i-pA)*f x*dt i (x i-pA) f x/2
lemma Rad.dv (r : Rad w v) : Rad (fun s => w s/s) (fun s => (v s*s-w s*1)/s^2) :=
  fun s p => ⟨(r s p).1.div contDiffAt_id p.ne',(r s p).2.div (hasDerivAt_id' s) p.ne'⟩
lemma Cert.ik {σ l k A} (c : Cert σ l k A) (ha : 0<a) (t : T f) (i) : Integrable (kd c.w c.w1 a i f) := by
  have Y := Yn i pA; have s := Y.sm c.r0 ha
  --> Y : _root_.Y i fun x => x i - pA;  s : Sm fun x => c.w (S a (x i - pA))
  have b (k) := ((II ((t.d i k).sq.mul s).i).add (II ((((t.d i k).mul (contDiff_euclidean.1 Y.s k)).mul t.s).mul (Y.sm c.r1.dv ha)).i)).m (1/2)
  --> b : ∀ (k_1 : Fin 3), I (fun x => 1 / 2 * (c.w (S a (x i - pA)) * D i k_1 f x ^ 2 + c.w1 (S a (x i - pA)) / S a (x i - pA) * (f x * ((x i - pA).ofLp k_1 * D i k_1 f x)))) (1 / 2 * ((∫ (x : X), c.w (S a (x i - pA)) * D i k_1 f x ^ 2) + ∫ (x : X), c.w1 (S a (x i - pA)) / S a (x i - pA) * (f x * ((x i - pA).ofLp k_1 * D i k_1 f x))))
  exact ic ((((b 0).add (b 1)).add (b 2)).sub (II (t.im (t.u i).1 s))).1 fun x => by simp only [kd,K,dt,Fin.sum_univ_three]; /-> x : X  ⊢ (long) -/ ring
lemma isp (ha : 0<a) (t : T f) (i) : Integrable (fun x => spike a ‖x i-pA‖*f x^2) := by
  refine Continuous.integrable_of_hasCompactSupport (Continuous.mul ?_ t.sq.s.continuous) t.sq.c.mul_left
  --> ⊢ Continuous fun x => spike a ‖x i - pA‖
  exact continuous_const.div (by fun_prop) fun x => by positivity
lemma Cert.one {σ l k A} (c : Cert σ l k A) (hσ : 0<σ) (hl : 0<l) (ha : 0<a) (h : mol.IsState f) (i) :
    k*Real.pi*(∫ x, spike a ‖x i-pA‖*f x^2) ≤ A+10^20/4*a^2+(∫ x, kd c.w c.w1 a i f x)+l*∫ x, vir σ i f x := by
  have t := st h; have Y := Yn i pA
  --> t : T f;  Y : _root_.Y i fun x => x i - pA
  have Z (p) {w v} (r : Rad w v) : I (fun x => 2*w (S a (x i-pA))/‖x i-p‖*f x^2+v (S a (x i-pA))*(inner ℝ (x i-pA) (x i-p)/(S a (x i-pA)*‖x i-p‖))*f x^2+2*w (S a (x i-pA))*(f x*(dt i (x i-p) f x/‖x i-p‖))) 0 := by
    have s := Y.sm r ha
    --> s : Sm fun x => w (S a (x i - pA))
    refine ((Yn i p).z2 (t.sq.mul s) (t.im ((Yn i p).int t) s)).cg (fun x => ?_) rfl
    --> x : X
    --> ⊢ 2 * ‖x i - p‖⁻¹ * (w (S a (x i - pA)) * f x ^ 2) + dt i (x i - p) (fun x => w (S a (x i - pA)) * f x ^ 2) x / ‖x i - p‖ = …
    have e (u v : Space) : inner ℝ u v=∑ k, v k*u k := by simp [PiLp.inner_apply]
    simp only [dt,Dmul s t.sq.s,Dsq t.s,Y.d r ha,e,Fin.sum_univ_three]; ring
  have R := ((((((sn h).m (A+10^20/4*a^2)).add (II (c.ik ha t i))).add ((t.vi σ i).m l)).add (Z pA c.rM)).add ((Z pB c.rn).m (1/2))).sub ((Y.z1 t.sq c.r1.dv ha).m (1/4))
  have L := (II (isp ha t i)).m (k*Real.pi)
  --> L : I (fun x => k * Real.pi * (spike a ‖x i - pA‖ * f x ^ 2)) (k * Real.pi * ∫ (x : X), spike a ‖x i - pA‖ * f x ^ 2)
  rw [← L.2]; refine (integral_mono_ae L.1 R.1 ?_).trans (by rw [R.2]; /-> ⊢ (((A + 10 ^ 20 / 4 * a ^ 2) * 1 + ∫ (x : X), kd c.w c.w1 a i f x) + l * ∫ (x : X), vir σ i f x) + 0 + 1 / 2 * 0 - 1 / 4 * 0 ≤ … -/ linarith)
  clear L R Z
  filter_upwards [Y.n,(Yn i pB).n] with x r0 b0
  --> x : X;  r0 : x i - pA ≠ 0;  b0 : x i - pB ≠ 0  ⊢ (long)
  have r0 := norm_pos_iff.2 r0; have b0 := norm_pos_iff.2 b0
  --> r0 : 0 < ‖x i - pA‖;  b0 : 0 < ‖x i - pB‖  ⊢ (long)
  have s0 := Sp ha (x i-pA); have rs := Sg a (x i-pA); have ab := AB (x i)
  --> s0 : 0 < S a (x i - pA);  rs : ‖x i - pA‖ ≤ S a (x i - pA);  ab : 7 / 10 - ‖x i - pA‖ ≤ ‖x i - pB‖
  --> ⊢ (long)
  have a2 : a^2=S a (x i-pA)^2-‖x i-pA‖^2 := by rw [S,Real.sq_sqrt (by positivity)]; /-> ⊢ a ^ 2 = ‖x i - pA‖ ^ 2 + a ^ 2 - ‖x i - pA‖ ^ 2 -/ ring
  have P (y) : -(|f x| * √(K i f x)) ≤ f x*(dt i y f x/‖y‖) := neg_le_of_abs_le (by rw [abs_mul]; gcongr; /-> y : Space  ⊢ |dt i y f x / ‖y‖| ≤ √(K i f x) -/ apply dtu)
  have p1 := P (x i-pA); have p2 := P (x i-pB)
  --> p1 : -(|f x| * √(K i f x)) ≤ f x * (dt i (x i - pA) f x / ‖x i - pA‖)
  --> p2 : -(|f x| * √(K i f x)) ≤ f x * (dt i (x i - pB) f x / ‖x i - pB‖)  ⊢ (long)
  have ip := neg_le_of_abs_le (abs_real_inner_le_norm (x i-pA) (x i-pB))
  --> ip : -(‖x i - pA‖ * ‖x i - pB‖) ≤ inner ℝ (x i - pA) (x i - pB)  ⊢ (long)
  have sp : k*Real.pi*(spike a ‖x i-pA‖*f x^2)=k*3*a^2/4/S a (x i-pA)^5*f x^2 := by unfold spike S; /-> ⊢ k * Real.pi * (3 * a ^ 2 / (4 * Real.pi * √(‖x i - pA‖ ^ 2 + a ^ 2) ^ 5) * f x ^ 2) = k * 3 * a ^ 2 / 4 / √(‖x i - pA‖ ^ 2 + a ^ 2) ^ 5 * f x ^ 2 -/ field_simp
  simp only [sp,kd,vir,U,dsq t.s,real_inner_self_eq_norm_sq]
  clear sp P
  generalize S a (x i-pA)=s at *
  --> s : ℝ;  s0 : 0 < s;  rs : ‖x i - pA‖ ≤ s;  a2 : a ^ 2 = s ^ 2 - ‖x i - pA‖ ^ 2  ⊢ (long)
  generalize ‖x i-pA‖=r at *
  --> r : ℝ;  r0 : 0 < r;  ab : 7 / 10 - r ≤ ‖x i - pB‖
  --> p1 : -(|f x| * √(K i f x)) ≤ f x * (dt i (x i - pA) f x / r)
  --> ip : -(r * ‖x i - pB‖) ≤ inner ℝ (x i - pA) (x i - pB);  rs : r ≤ s;  a2 : a ^ 2 = s ^ 2 - r ^ 2
  --> ⊢ (long)
  generalize ‖x i-pB‖=b at *
  --> b : ℝ;  b0 : 0 < b;  p2 : -(|f x| * √(K i f x)) ≤ f x * (dt i (x i - pB) f x / b)
  --> ab : 7 / 10 - r ≤ b;  ip : -(r * b) ≤ inner ℝ (x i - pA) (x i - pB)  ⊢ (long)
  generalize inner ℝ (x i-pA) (x i-pB)=z at *
  --> z : ℝ;  ip : -(r * b) ≤ z  ⊢ (long)
  have w0 : 0<c.w s := by linarith [c.h0 s s0]
  have M0 : 0 ≤ c.M s := by linarith [c.h1 s s0]
  have e1 := div_le_div_of_nonneg_left (c.h1 s s0) r0 rs
  --> e1 : (2 * c.M s - 14 * c.w s - 14 * l) / s ≤ (2 * c.M s - 14 * c.w s - 14 * l) / r  ⊢ (long)
  have e2 := mul_le_mul_of_nonneg_left (show r^2/(s*r) ≤ 1 by rw [div_le_one (by positivity),pow_two]; gcongr) (c.h2 s s0)
  --> e2 : -c.M1 s * (r ^ 2 / (s * r)) ≤ -c.M1 s * 1  ⊢ (long)
  have e3 := mul_le_mul_of_nonneg_left (show -1 ≤ z/(s*b) by rw [le_div_iff₀ (by positivity)]; nlinarith only [ip,rs,b0]) (c.h4 s s0)
  --> e3 : c.n1 s * -1 ≤ c.n1 s * (z / (s * b))  ⊢ (long)
  have e4 : (2*c.w s+l*(2/(1-σ))-c.n s)/b ≤ c.d s := by
    rw [div_le_iff₀ b0]; /-> ⊢ 2 * c.w s + l * (2 / (1 - σ)) - c.n s ≤ c.d s * b -/ nlinarith only [c.h5 s s0,c.h6 s s0,ab,rs]
  have e5 := mul_nonneg (sq_nonneg a) (c.h7 s s0)
  --> e5 : 0 ≤ a ^ 2 * ((c.w2 s - c.w1 s / s) / s ^ 2 - 3 * k / s ^ 5 + 10 ^ 20)  ⊢ (long)
  have am (R m N : ℝ) (p : 0 < m) (H : 0 ≤ R*m-N^2) : 2*N*(|f x| * √(K i f x)) ≤ R*f x^2+m*K i f x := by
    have := sq_nonneg (N*|f x|-m*√(K i f x))
    --> this : 0 ≤ (N * |f x| - m * √(K i f x)) ^ 2
    rw [sub_sq,mul_pow,mul_pow,sq_abs,Real.sq_sqrt (K0 ..)] at this
    --> this : 0 ≤ N ^ 2 * f x ^ 2 - 2 * (N * |f x|) * (m * √(K i f x)) + m ^ 2 * K i f x
    apply le_of_mul_le_mul_left _ p
    --> ⊢ m * (2 * N * (|f x| * √(K i f x))) ≤ m * (R * f x ^ 2 + m * K i f x)
    linear_combination this+f x^2*H
  have e6 := am _ _ _ (by positivity) (c.h8 s s0)
  --> e6 : 2 * (c.M s + c.n s / 2) * (|f x| * √(K i f x)) ≤ (A - (c.w2 s + 2 * c.w1 s / s) / 4 + (2 * c.M s - 14 * c.w s - 14 * l) / s + c.M1 s - c.d s - c.n1 s / 2) * f x ^ 2 + (c.w s / 2 + l * (1 + σ) / 2) * K i f x
  --> ⊢ (long)
  have e7 : (c.w2 s*s-c.w1 s*1)/s^2/s*r^2=c.w2 s-c.w1 s/s-a^2*((c.w2 s-c.w1 s/s)/s^2) := by rw [a2]; field_simp; /-> ⊢ (c.w2 s * s - c.w1 s) * r ^ 2 = (c.w2 s * s - c.w1 s) * (s ^ 2 - (s ^ 2 - r ^ 2)) -/ ring
  rw [e7]
  linear_combination f x^2*(e1+e2+e3/2+e4+e5/4)+e6+2*mul_le_mul_of_nonneg_left p1 M0+mul_le_mul_of_nonneg_left p2 (c.h3 s s0)
def rho (a : ℝ) (i : Fin 3) (f : X → ℝ) := ∫ x, spike a ‖x i-pA‖*f x^2
lemma Cert.pack {σ l k A} (c : Cert σ l k A) (ha : 0<a) (i : Fin 3) : ∃ (g : X → ℝ) (C : ℝ),
    (∀ x, g x=c.w (S a (x i-pA))) ∧ Sm g ∧ (∀ x, |g x| ≤ C) ∧ (∀ j k x, |D j k g x| ≤ C) ∧
    ∀ f, mol.IsState f → ∃ h b, I h b ∧ (∫ x, kd c.w c.w1 a i f x) ≤ b ∧ ∀ x, h x ≤ g x*q f x+f x/2*∑ j, ∑ k, D j k g x*D j k f x := by
  obtain ⟨C,hC⟩ := c.bd a ha
  --> C : ℝ;  hC : ∀ (s : ℝ), a ≤ s → |c.w s| ≤ C ∧ |c.w1 s| ≤ C
  have H (y) := hC (S a y) (Real.le_sqrt_of_sq_le (by nlinarith [sq_nonneg ‖y‖]))
  --> H : ∀ (y : Space), |c.w (S a y)| ≤ C ∧ |c.w1 (S a y)| ≤ C
  have Y := Yn i pA; have s := Y.sm c.r0 ha
  --> Y : _root_.Y i fun x => x i - pA;  s : Sm fun x => c.w (S a (x i - pA))
  have o {j} (h : j≠i) := Do (fun y => c.w (S a (y-pA))) s h
  --> o : ∀ {j : Fin 3}, j ≠ i → ∀ (k_1 : Fin 3) (x : X), D j k_1 (fun x => c.w (S a (x i - pA))) x = 0
  have p (y) : 0<c.w (S a (y-pA)) := by linarith [c.h0 _ (Sp ha (y-pA))]
  refine ⟨_,C,fun _ => rfl,s,fun x => (H _).1,fun j k x => ?_,fun f h => ?_⟩
  --> c : Cert σ l k✝ A
  --> o : ∀ {j : Fin 3}, j ≠ i → ∀ (k : Fin 3) (x : X), D j k (fun x => c.w (S a (x i - pA))) x = 0
  --> j k : Fin 3;  x : X  ⊢ |D j k (fun x => c.w (S a (x i - pA))) x| ≤ C
  · by_cases e : j=i
    --> e : j = i
    · rw [e,Y.d c.r0 ha,abs_mul,abs_div,abs_of_pos (Sp ha _),div_mul_eq_mul_div,div_le_iff₀ (Sp ha _)]
      --> ⊢ |c.w1 (S a (x i - pA))| * |(x i - pA).ofLp k| ≤ C * S a (x i - pA)
      exact mul_le_mul (H _).2 ((PiLp.norm_apply_le (x i-pA) k).trans (Sg ..)) (abs_nonneg _) ((abs_nonneg _).trans (H 0).1)
    --> e : ¬j = i
    · rw [o e,abs_zero]; /-> ⊢ 0 ≤ C -/ exact (abs_nonneg _).trans (H 0).1
  --> f : (Fin 3 → Space) → ℝ;  h : mol.IsState f
  --> ⊢ ∃ h b, I h b ∧ ∫ (x : X), kd c.w c.w1 a i f x ≤ b ∧ ∀ (x : X), h x ≤ c.w (S a (x i - pA)) * q f x + f x / 2 * ∑ j, ∑ k_1, D j k_1 (fun x => c.w (S a (x i - pA))) x * D j k_1 f x
  obtain ⟨b,b0,ib⟩ := koop (st h) (sa h) (fun y => c.w (S a (y-pA))) s p
  --> b : ℝ;  b0 : 0 ≤ b;  ib : I (fun x => c.w (S a (x i - pA)) * qr i f x) b
  refine ⟨_,_,ib.add (II (c.ik ha (st h) i)),by linarith,fun x => ?_⟩
  --> x : X  ⊢ c.w (S a (x i - pA)) * qr i f x + kd c.w c.w1 a i f x ≤ …
  rw [Fintype.sum_eq_single i (fun j e => by simp [o e]),qs i]
  --> ⊢ … ≤ c.w (S a (x i - pA)) * (qr i f x + K i f x / 2 + (‖x i - x (i + 1)‖⁻¹ + ‖x i - x (i + 2)‖⁻¹ - U (x i)) * f x ^ 2) + f x / 2 * ∑ k_1, D i k_1 (fun x => c.w (S a (x i - pA))) x * D i k_1 f x
  have := mul_nonneg (p (x i)).le (show 0 ≤ (‖x i-x (i+1)‖⁻¹+‖x i-x (i+2)‖⁻¹)*f x^2 by positivity)
  --> this : 0 ≤ c.w (S a (x i - pA)) * ((‖x i - x (i + 1)‖⁻¹ + ‖x i - x (i + 2)‖⁻¹) * f x ^ 2)
  simp only [kd,dt,Y.d c.r0 ha,Fin.sum_univ_three]; linear_combination this
lemma both {σ l k A m B} (c : Cert σ l k A) (d : Cert σ l m B) (hσ : 0<σ) (h1 : 0<1-σ) (hl : 0<l) (ha : 0<a) (hb : a<1/10^12) :
    ∀ᶠ f in FF, Real.pi*(k*(rho a 0 f+rho a 1 f)+m*rho a 2 f) ≤ 2*A+B+3/100 := by
  obtain ⟨g0,C0,e0,s0,b0,d0,H0⟩ := c.pack ha 0
  --> g0 : X → ℝ;  C0 : ℝ;  e0 : ∀ (x : X), g0 x = c.w (S a (x 0 - pA));  s0 : Sm g0
  --> b0 : ∀ (x : X), |g0 x| ≤ C0;  d0 : ∀ (j k : Fin 3) (x : X), |D j k g0 x| ≤ C0
  --> H0 : ∀ (f : (Fin 3 → Space) → ℝ), mol.IsState f → ∃ h b, I h b ∧ ∫ (x : X), kd c.w c.w1 a 0 f x ≤ b ∧ ∀ (x : X), h x ≤ g0 x * q f x + f x / 2 * ∑ j, ∑ k, D j k g0 x * D j k f x
  obtain ⟨g1,C1,e1,s1,b1,d1,H1⟩ := c.pack ha 1
  --> g1 : X → ℝ;  C1 : ℝ;  e1 : ∀ (x : X), g1 x = c.w (S a (x 1 - pA));  s1 : Sm g1
  --> b1 : ∀ (x : X), |g1 x| ≤ C1;  d1 : ∀ (j k : Fin 3) (x : X), |D j k g1 x| ≤ C1
  --> H1 : ∀ (f : (Fin 3 → Space) → ℝ), mol.IsState f → ∃ h b, I h b ∧ ∫ (x : X), kd c.w c.w1 a 1 f x ≤ b ∧ ∀ (x : X), h x ≤ g1 x * q f x + f x / 2 * ∑ j, ∑ k, D j k g1 x * D j k f x
  obtain ⟨g2,C2,e2,s2,b2,d2,H2⟩ := d.pack ha 2
  --> g2 : X → ℝ;  C2 : ℝ;  e2 : ∀ (x : X), g2 x = d.w (S a (x 2 - pA));  s2 : Sm g2
  --> b2 : ∀ (x : X), |g2 x| ≤ C2;  d2 : ∀ (j k : Fin 3) (x : X), |D j k g2 x| ≤ C2
  --> H2 : ∀ (f : (Fin 3 → Space) → ℝ), mol.IsState f → ∃ h b, I h b ∧ ∫ (x : X), kd d.w d.w1 a 2 f x ≤ b ∧ ∀ (x : X), h x ≤ g2 x * q f x + f x / 2 * ∑ j, ∑ k, D j k g2 x * D j k f x
  have e (i k x) : D i k (fun x => g0 x+g1 x+g2 x) x=D i k g0 x+D i k g1 x+D i k g2 x := by rw [Dadd (s0.add s1) s2,Dadd s0 s1]
  have := stat ((s0.add s1).add s2) (fun x => by simp [e0,e1,e2]; ring) (C0+C1+C2) (fun x => (abs_add_three ..).trans (add_le_add_three (b0 x) (b1 x) (b2 x))) (fun i k x => by rw [e]; /-> c : Cert σ l k✝ A;  i k : Fin 3;  x : X  ⊢ |D i k g0 x + D i k g1 x + D i k g2 x| ≤ C0 + C1 + C2 -/ exact (abs_add_three ..).trans (add_le_add_three (d0 ..) (d1 ..) (d2 ..)))
  --> this : ∀ᶠ (f : X → ℝ) in FF, ∀ {h : X → ℝ} {a : ℝ}, I h a → (∀ (x : X), h x ≤ (g0 x + g1 x + g2 x) * q f x + f x / 2 * ∑ i, ∑ k, D i k (fun x => g0 x + g1 x + g2 x) x * D i k f x) → a ≤ 1 / 100
  filter_upwards [this,Fs,Fq (show 0<1/100/l*(1-σ) by positivity)] with f H h q1
  --> f : X → ℝ
  --> H : ∀ {h : X → ℝ} {a : ℝ}, I h a → (∀ (x : X), h x ≤ (g0 x + g1 x + g2 x) * q f x + f x / 2 * ∑ i, ∑ k, D i k (fun x => g0 x + g1 x + g2 x) x * D i k f x) → a ≤ 1 / 100
  --> h : mol.IsState f;  q1 : Q f < 1 / 100 / l * (1 - σ)
  obtain ⟨_,_,i0,l0,p0⟩ := H0 f h
  --> i0 : I w✝¹ w✝;  l0 : ∫ (x : X), kd c.w c.w1 a 0 f x ≤ w✝
  --> p0 : ∀ (x : X), w✝¹ x ≤ g0 x * q f x + f x / 2 * ∑ j, ∑ k, D j k g0 x * D j k f x
  obtain ⟨_,_,i1,l1,p1⟩ := H1 f h
  --> i0 : I w✝³ w✝²;  l0 : ∫ (x : X), kd c.w c.w1 a 0 f x ≤ w✝²
  --> p0 : ∀ (x : X), w✝³ x ≤ g0 x * q f x + f x / 2 * ∑ j, ∑ k, D j k g0 x * D j k f x;  i1 : I w✝¹ w✝
  --> l1 : ∫ (x : X), kd c.w c.w1 a 1 f x ≤ w✝
  --> p1 : ∀ (x : X), w✝¹ x ≤ g1 x * q f x + f x / 2 * ∑ j, ∑ k, D j k g1 x * D j k f x
  obtain ⟨_,_,i2,l2,p2⟩ := H2 f h
  --> i0 : I w✝⁵ w✝⁴;  l0 : ∫ (x : X), kd c.w c.w1 a 0 f x ≤ w✝⁴
  --> p0 : ∀ (x : X), w✝⁵ x ≤ g0 x * q f x + f x / 2 * ∑ j, ∑ k, D j k g0 x * D j k f x;  i1 : I w✝³ w✝²
  --> l1 : ∫ (x : X), kd c.w c.w1 a 1 f x ≤ w✝²
  --> p1 : ∀ (x : X), w✝³ x ≤ g1 x * q f x + f x / 2 * ∑ j, ∑ k, D j k g1 x * D j k f x;  i2 : I w✝¹ w✝
  --> l2 : ∫ (x : X), kd d.w d.w1 a 2 f x ≤ w✝
  --> p2 : ∀ (x : X), w✝¹ x ≤ g2 x * q f x + f x / 2 * ∑ j, ∑ k, D j k g2 x * D j k f x
  have z := H ((i0.add i1).add i2) fun x => by
    --> x : X
    --> ⊢ w✝⁵ x + w✝³ x + w✝¹ x ≤ (g0 x + g1 x + g2 x) * q f x + f x / 2 * ∑ i, ∑ k, D i k (fun x => g0 x + g1 x + g2 x) x * D i k f x
    simp only [e,add_mul,Finset.sum_add_distrib]; /-> ⊢ w✝⁵ x + w✝³ x + w✝¹ x ≤ g0 x * q f x + g1 x * q f x + g2 x * q f x + f x / 2 * (∑ x_1, ∑ x_2, D x_1 x_2 g0 x * D x_1 x_2 f x + ∑ x_1, ∑ x_2, D x_1 x_2 g1 x * D x_1 x_2 f x + ∑ x_1, ∑ x_2, D x_1 x_2 g2 x * D x_1 x_2 f x) -/ linarith [p0 x,p1 x,p2 x]
  --> z : w✝⁴ + w✝² + w✝ ≤ 1 / 100
  have v := (le_div_iff₀ hl).1 ((virial (st h) (sa h) hσ h1).trans ((div_le_iff₀ h1).2 q1.le))
  --> v : (∑ i, ∫ (x : X), vir σ i f x) * l ≤ 1 / 100
  rw [Fin.sum_univ_three] at v
  --> v : (((∫ (x : X), vir σ 0 f x) + ∫ (x : X), vir σ 1 f x) + ∫ (x : X), vir σ 2 f x) * l ≤ 1 / 100
  unfold rho
  --> ⊢ Real.pi * (k * ((∫ (x : X), spike a ‖x 0 - pA‖ * f x ^ 2) + ∫ (x : X), spike a ‖x 1 - pA‖ * f x ^ 2) + m * ∫ (x : X), spike a ‖x 2 - pA‖ * f x ^ 2) ≤ 2 * A + B + 3 / 100
  linarith [c.one hσ hl ha h 0,c.one hσ hl ha h 1,d.one hσ hl ha h 2,pow_le_pow_left₀ ha.le hb.le 2]
lemma gv {A : (X → ℝ) → ℝ} {l u} (h : ∀ᶠ f in FF, l ≤ A f ∧ A f ≤ u) : l ≤ mol.groundValue A ∧ mol.groundValue A ≤ u := by
  obtain ⟨e,p,H⟩ := ((Metric.nhds_basis_closedBall.comap Q).inf_principal _).eventually_iff.1 h
  --> e : ℝ;  p : 0 < e
  --> H : ∀ ⦃x : X → ℝ⦄, x ∈ Q ⁻¹' Metric.closedBall 0 e ∩ {f | mol.IsState f} → l ≤ A x ∧ A x ≤ u
  have G (f) (s : mol.IsState f) (b : mol.energy f ≤ mol.groundEnergy+e) := @H f ⟨by
    --> f : (Fin 3 → Space) → ℝ;  s : mol.IsState f;  b : mol.energy f ≤ mol.groundEnergy + e
    --> ⊢ f ∈ Q ⁻¹' Metric.closedBall 0 e
    simp [abs_of_nonneg (Qp (st s) (sa s))]; linarith [en s],s⟩
  --> G : ∀ (f : (Fin 3 → Space) → ℝ), mol.IsState f → mol.energy f ≤ mol.groundEnergy + e → l ≤ A f ∧ A f ≤ u
  have U : ∀ a ∈ {a | ∃ ε > 0, ∀ f, mol.IsState f → mol.energy f ≤ mol.groundEnergy+ε → a ≤ A f}, a ≤ u := by
    rintro a ⟨d,o,k⟩
    --> a d : ℝ;  o : d > 0
    --> k : ∀ (f : (Fin 3 → Space) → ℝ), mol.IsState f → mol.energy f ≤ mol.groundEnergy + d → a ≤ A f
    obtain ⟨f,s,b⟩ := near (lt_min p o)
    --> f : (Fin 3 → Space) → ℝ;  s : mol.IsState f;  b : mol.energy f ≤ mol.groundEnergy + min e d
    exact (k f s (by linarith [min_le_right e d])).trans (G f s (by linarith [min_le_left e d])).2
  exact ⟨le_csSup ⟨u,U⟩ ⟨e,p,fun f s b => (G f s b).1⟩,csSup_le ⟨l,e,p,fun f s b => (G f s b).1⟩ U⟩
lemma fin {σ l A B τ m C E lo hi : ℝ} (c : Cert σ l 0 A) (d : Cert σ l 1 B) (c' : Cert τ m 1 C) (d' : Cert τ m 0 E)
    (h : 0<σ ∧ 0<1-σ ∧ 0<l ∧ 0<τ ∧ 0<1-τ ∧ 0 < m ∧ 2*A+B+3/100 ≤ -lo*3.141592 ∧ 2*C+E+3/100 ≤ (hi-1/1000)*3.141592) : Claim lo ∧ ¬Claim hi := by
  obtain ⟨h1,h2,h3,h4,h5,h6,h7,h8⟩ := h
  --> h1 : 0 < σ;  h2 : 0 < 1 - σ;  h3 : 0 < l;  h4 : 0 < τ;  h5 : 0 < 1 - τ;  h6 : 0 < m
  --> h7 : 2 * A + B + 3 / 100 ≤ -lo * 3.141592;  h8 : 2 * C + E + 3 / 100 ≤ (hi - 1 / 1000) * 3.141592
  let G := fun a => mol.groundValue (mean (spinSum 2 fun y => spike a ‖y-pA‖))
  have H : ∀ᶠ a in 𝓝[>] (0:ℝ), lo ≤ G a ∧ G a ≤ hi-1/1000 := by
    filter_upwards [Ioo_mem_nhdsGT (show (0:ℝ)<1/10^12 by norm_num)] with a ha
    --> a : ℝ;  ha : a ∈ Set.Ioo 0 (1 / 10 ^ 12)
    apply gv
    --> ⊢ ∀ᶠ (f : X → ℝ) in FF, lo ≤ mean (spinSum 2 fun y => spike a ‖y - pA‖) f ∧ mean (spinSum 2 fun y => spike a ‖y - pA‖) f ≤ hi - 1 / 1000
    filter_upwards [Fs,both c d h1 h2 h3 ha.1 ha.2,both c' d' h4 h5 h6 ha.1 ha.2] with f s u v
    --> f : X → ℝ;  s : mol.IsState f
    --> u : Real.pi * (0 * (rho a 0 f + rho a 1 f) + 1 * rho a 2 f) ≤ 2 * A + B + 3 / 100
    --> v : Real.pi * (1 * (rho a 0 f + rho a 1 f) + 0 * rho a 2 f) ≤ 2 * C + E + 3 / 100
    have j (i) := II (isp ha.1 (st s) i)
    --> j : ∀ (i : Fin 3), I (fun x => spike a ‖x i - pA‖ * f x ^ 2) (∫ (x : X), spike a ‖x i - pA‖ * f x ^ 2)
    have e : mean (spinSum 2 fun y => spike a ‖y-pA‖) f=rho a 0 f+rho a 1 f-rho a 2 f :=
      ((((j 0).add (j 1)).sub (j 2)).cg (fun x => by simp [spinSum,Fin.sum_univ_three]; ring) rfl).2
    have p (i) : 0 ≤ rho a i f := integral_nonneg fun x => by unfold spike; /-> i : Fin 3;  x : X  ⊢ 0 x ≤ 3 * a ^ 2 / (4 * Real.pi * √(‖x i - pA‖ ^ 2 + a ^ 2) ^ 5) * f x ^ 2 -/ positivity
    have r (i) := mul_le_mul_of_nonneg_right Real.pi_gt_d6.le (p i)
    --> r : ∀ (i : Fin 3), 3.141592 * rho a i f ≤ Real.pi * rho a i f
    constructor <;> linarith [p 0,p 1,p 2,r 0,r 1,r 2]
  have L := H.mono fun _ h => h.1; have R := H.mono fun _ h => h.2
  --> L : ∀ᶠ (x : ℝ) in 𝓝[>] 0, lo ≤ G x;  R : ∀ᶠ (x : ℝ) in 𝓝[>] 0, G x ≤ hi - 1 / 1000
  refine ⟨le_liminf_of_le (isCoboundedUnder_ge_of_eventually_le _ R) L,fun k => ?_⟩
  --> k : Claim hi  ⊢ False
  have : hi ≤ hi-1/1000 := le_trans k (liminf_le_of_frequently_le R.frequently ⟨lo,L⟩)
  linarith
def pf (c : ℝ) (j : ℕ) : List (ℝ × ℕ) → ℝ → ℝ
  | [],s => c*s⁻¹^j
  | p::L,s => p.1*(1+9*s)⁻¹^p.2+pf c j L s
lemma dip {u : ℝ → ℝ} {d s} (h : HasDerivAt u d s) (p : u s≠0) (j : ℕ) : HasDerivAt (fun s => (u s)⁻¹^j) (-d*j*(u s)⁻¹^(j+1)) s := by
  refine ((h.fun_inv p).fun_pow j).congr_deriv ?_
  --> ⊢ ↑j * (u s)⁻¹ ^ (j - 1) * (-d / u s ^ 2) = -d * ↑j * (u s)⁻¹ ^ (j + 1)
  cases j with
  --> ⊢ ↑0 * (u s)⁻¹ ^ (0 - 1) * (-d / u s ^ 2) = -d * ↑0 * (u s)⁻¹ ^ (0 + 1)
  | zero => simp
  --> ⊢ ↑(j + 1) * (u s)⁻¹ ^ (j + 1 - 1) * (-d / u s ^ 2) = -d * ↑(j + 1) * (u s)⁻¹ ^ (j + 1 + 1)
  | succ j => rw [Nat.add_sub_cancel]; /-> ⊢ ↑(j + 1) * (u s)⁻¹ ^ j * (-d / u s ^ 2) = -d * ↑(j + 1) * (u s)⁻¹ ^ (j + 1 + 1) -/ ring
def dl (L : List (ℝ × ℕ)) : List (ℝ × ℕ) := L.map fun p => (-9*p.2*p.1,p.2+1)
lemma pr (c j L) : Rad (pf c j L) (pf (-c*j) (j+1) (dl L)) := by
  intro s p
  --> s : ℝ;  p : 0 < s
  --> ⊢ ContDiffAt ℝ (↑⊤) (pf c j L) s ∧ HasDerivAt (pf c j L) (pf (-c * ↑j) (j + 1) (dl L) s) s
  have n := p.ne'; have m : 1+9*s≠0 := by positivity
  --> n : s ≠ 0
  induction L with
  --> ⊢ ContDiffAt ℝ (↑⊤) (pf c j []) s ∧ HasDerivAt (pf c j []) (pf (-c * ↑j) (j + 1) (dl []) s) s
  | nil => exact ⟨by change ContDiffAt ℝ _ (fun s : ℝ => c*s⁻¹^j) s; fun_prop (disch := assumption),((dip (hasDerivAt_id' s) n j).const_mul c).congr_deriv (by simp [pf,dl]; /-> ⊢ c * (↑j * (s ^ (j + 1))⁻¹) = c * ↑j * (s ^ (j + 1))⁻¹ -/ ring)⟩
  | cons b L ih =>
    --> b : ℝ × ℕ
    --> ih : ContDiffAt ℝ (↑⊤) (pf c j L) s ∧ HasDerivAt (pf c j L) (pf (-c * ↑j) (j + 1) (dl L) s) s
    --> ⊢ ContDiffAt ℝ (↑⊤) (pf c j (b :: L)) s ∧ HasDerivAt (pf c j (b :: L)) (pf (-c * ↑j) (j + 1) (dl (b :: L)) s) s
    exact ⟨ContDiffAt.add (f:=fun s => b.1*(1+9*s)⁻¹^b.2) (by fun_prop (disch := assumption)) ih.1,(((dip (((hasDerivAt_id' s).const_mul 9).const_add 1) m b.2).const_mul b.1).add ih.2).congr_deriv (by simp [pf,dl]; /-> ⊢ b.1 * (9 * ↑b.2 * ((1 + 9 * s) ^ (b.2 + 1))⁻¹) = 9 * ↑b.2 * b.1 * ((1 + 9 * s) ^ (b.2 + 1))⁻¹ -/ ring)⟩
lemma pb (c j L) (ha : 0<a) : ∃ C, ∀ s, a ≤ s → |pf c j L s| ≤ C := by
  induction L with
  | nil =>
    --> ⊢ ∃ C, ∀ (s : ℝ), a ≤ s → |pf c j [] s| ≤ C
    refine ⟨|c| * a⁻¹^j,fun s h => ?_⟩
    --> s : ℝ;  h : a ≤ s  ⊢ |pf c j [] s| ≤ |c| * a⁻¹ ^ j
    have := ha.trans_le h
    --> this : 0 < s
    rw [pf,abs_mul,abs_of_pos (a:=s⁻¹^j) (by positivity)]; /-> ⊢ |c| * s⁻¹ ^ j ≤ |c| * a⁻¹ ^ j -/ gcongr
  | cons b L ih =>
    --> b : ℝ × ℕ;  ih : ∃ C, ∀ (s : ℝ), a ≤ s → |pf c j L s| ≤ C
    --> ⊢ ∃ C, ∀ (s : ℝ), a ≤ s → |pf c j (b :: L) s| ≤ C
    obtain ⟨C,H⟩ := ih
    --> C : ℝ;  H : ∀ (s : ℝ), a ≤ s → |pf c j L s| ≤ C
    refine ⟨|b.1| * (1+9*a)⁻¹^b.2+C,fun s h => (abs_add_le _ _).trans (add_le_add ?_ (H s h))⟩
    --> s : ℝ;  h : a ≤ s  ⊢ |b.1 * (1 + 9 * s)⁻¹ ^ b.2| ≤ |b.1| * (1 + 9 * a)⁻¹ ^ b.2
    have := ha.trans_le h
    --> this : 0 < s
    rw [abs_mul,abs_of_pos (a:=(1+9*s)⁻¹^b.2) (by positivity)]; /-> ⊢ |b.1| * (1 + 9 * s)⁻¹ ^ b.2 ≤ |b.1| * (1 + 9 * a)⁻¹ ^ b.2 -/ gcongr
lemma pbb {c j L d k M} (a : ℝ) (ha : 0<a) : ∃ C, ∀ s, a ≤ s → |pf c j L s| ≤ C ∧ |pf d k M s| ≤ C := by
  obtain ⟨C,h⟩ := pb c j L ha; obtain ⟨B,g⟩ := pb d k M ha
  --> C : ℝ;  h : ∀ (s : ℝ), a ≤ s → |pf c j L s| ≤ C;  B : ℝ;  g : ∀ (s : ℝ), a ≤ s → |pf d k M s| ≤ B
  exact ⟨max C B,fun s p => ⟨le_max_of_le_left (h s p),le_max_of_le_right (g s p)⟩⟩
section
variable {R : Type} [CommRing R] (φ : R →+* ℝ)
def ev (s : ℝ) : List R → ℝ | [] => 0 | a::l => φ a+s*ev s l
def ad {R : Type} (o : R → R → R) (l : List R) : List R → List R :=
  l.rec (fun m => m) fun a l ih m => m.casesOn (a::l) fun b m => o a b::ih m
lemma ead (o : R → R → R) (h : ∀ a b, o a b=a+b) (s l m) : ev φ s (ad o l m)=ev φ s l+ev φ s m := by
  induction l generalizing m with
  --> ⊢ ev φ s (ad o [] m) = ev φ s [] + ev φ s m
  | nil => simp [ad,ev]
  | cons a l ih =>
    --> a : R;  ih : ∀ (m : List R), ev φ s (ad o l m) = ev φ s l + ev φ s m
    --> ⊢ ev φ s (ad o (a :: l) m) = ev φ s (a :: l) + ev φ s m
    cases m with
    --> ⊢ ev φ s (ad o (a :: l) []) = ev φ s (a :: l) + ev φ s []
    | nil => simp [ad,ev]
    --> b : R  ⊢ ev φ s (ad o (a :: l) (b :: m)) = ev φ s (a :: l) + ev φ s (b :: m)
    | cons b m => change ev φ s (o a b::ad o l m)=_; simp [ev,ih,h]; /-> ⊢ φ a + φ b + s * (ev φ s l + ev φ s m) = φ a + s * ev φ s l + (φ b + s * ev φ s m) -/ ring
end
abbrev ez := ev (Int.castRingHom ℝ)
abbrev eq' := ev (Rat.castHom ℝ)
def shf : List ℤ → List ℤ | [] => [] | a::l => ad Int.add (a::shf l) (shf l)
lemma esh (s l) : ez s (shf l)=ez (s+1) l := by
  induction l with
  --> ⊢ ez s (shf []) = ez (s + 1) []
  | nil => rfl
  --> a : ℤ;  ih : ez s (shf l) = ez (s + 1) l  ⊢ ez s (shf (a :: l)) = ez (s + 1) (a :: l)
  | cons a l ih => simp only [ez,shf,ead _ Int.add (fun _ _ => rfl),ev] at *; rw [ih]; /-> ih : ev (Int.castRingHom ℝ) s (shf l) = ev (Int.castRingHom ℝ) (s + 1) l  ⊢ (Int.castRingHom ℝ) a + s * ev (Int.castRingHom ℝ) (s + 1) l + ev (Int.castRingHom ℝ) (s + 1) l = (Int.castRingHom ℝ) a + (s + 1) * ev (Int.castRingHom ℝ) (s + 1) l -/ ring
lemma eap (s l) (a : ℤ) : ez s (l++[a])=ez s l+a*s^l.length := by
  induction l with
  --> ⊢ ez s ([] ++ [a]) = ez s [] + ↑a * s ^ [].length
  | nil => simp [ez,ev]
  --> b : ℤ;  ih : ez s (l ++ [a]) = ez s l + ↑a * s ^ l.length
  --> ⊢ ez s (b :: l ++ [a]) = ez s (b :: l) + ↑a * s ^ (b :: l).length
  | cons b l ih => simp only [ez,ev,List.cons_append,List.length_cons] at *; rw [ih]; /-> ih : ev (Int.castRingHom ℝ) s (l ++ [a]) = ev (Int.castRingHom ℝ) s l + ↑a * s ^ l.length  ⊢ (Int.castRingHom ℝ) b + s * (ev (Int.castRingHom ℝ) s l + ↑a * s ^ l.length) = (Int.castRingHom ℝ) b + s * ev (Int.castRingHom ℝ) s l + ↑a * s ^ (l.length + 1) -/ ring
lemma erv (s : ℝ) (p : 0<s) (l : List ℤ) : s*ez s l.reverse=s^l.length*ez s⁻¹ l := by
  induction l with
  --> ⊢ s * ez s [].reverse = s ^ [].length * ez s⁻¹ []
  | nil => simp [ez,ev]
  --> a : ℤ;  ih : s * ez s l.reverse = s ^ l.length * ez s⁻¹ l
  --> ⊢ s * ez s (a :: l).reverse = s ^ (a :: l).length * ez s⁻¹ (a :: l)
  | cons a l ih => rw [List.reverse_cons,eap,mul_add,ih]; simp [ez,ev]; field_simp; /-> ⊢ s ^ l.length * s * (ev (Int.castRingHom ℝ) (1 / s) l + s * ↑a) = s ^ (l.length + 1) * (s * ↑a + ev (Int.castRingHom ℝ) (1 / s) l) -/ ring
def fn (n : ℕ) (k : ℕ → Bool) : Bool := n.casesOn (k 0) fun m => k m.succ
def fz (z : ℤ) (k : ℤ → Bool) : Bool := z.casesOn (fun n => fn n fun n => k (.ofNat n)) fun n => fn n fun n => k (.negSucc n)
def fl : List ℤ → (List ℤ → Bool) → Bool | [],k => k [] | a::l,k => fz a fun a => fl l fun l => k (a::l)
lemma efl (l k) : fl l k=k l := by
  have h (z k) : fz z k=k z := by rcases z with (_|n)|(_|n) <;> rfl
  induction l generalizing k <;> simp [fl, *]
def ck : ℕ → List ℤ → Bool
  | 0,_ => false
  | n+1,l => fl l fun l => l.all (fun a => decide (0 ≤ a)) || (ck n (shf l) && ck n (shf l.reverse))
lemma eck (n l) (h : ck n l=true) (s : ℝ) (p : 0 ≤ s) : 0 ≤ ez s l := by
  induction n generalizing l s with
  --> h : ck 0 l = true
  | zero => simp [ck] at h
  | succ n ih =>
    --> ih : ∀ (l : List ℤ), ck n l = true → ∀ (s : ℝ), 0 ≤ s → 0 ≤ ez s l;  h : ck (n + 1) l = true
    simp [ck,efl] at h
    --> h : (∀ x ∈ l, 0 ≤ x) ∨ ck n (shf l) = true ∧ ck n (shf l.reverse) = true
    rcases h with h|⟨a,b⟩
    --> h : ∀ x ∈ l, 0 ≤ x
    · induction l with
      --> h : ∀ x ∈ [], 0 ≤ x  ⊢ 0 ≤ ez s []
      | nil => exact le_rfl
      --> a : ℤ;  j : (∀ x ∈ l, 0 ≤ x) → 0 ≤ ez s l;  h : ∀ x ∈ a :: l, 0 ≤ x  ⊢ 0 ≤ ez s (a :: l)
      | cons a l j => simp at h; /-> h : 0 ≤ a ∧ ∀ a ∈ l, 0 ≤ a -/ exact add_nonneg (by simpa using h.1) (mul_nonneg p (j h.2))
    --> a : ck n (shf l) = true;  b : ck n (shf l.reverse) = true
    have c (l) : Continuous fun s => ez s l := by
      induction l with
      --> a : ck n (shf l) = true;  b : ck n (shf l.reverse) = true  ⊢ Continuous fun s => ez s []
      | nil => exact continuous_const
      --> a : ℤ;  j : Continuous fun s => ez s l  ⊢ Continuous fun s => ez s (a :: l)
      | cons a l j => exact continuous_const.add (continuous_id.mul j)
    refine closure_minimal (s:=Set.Ioi (0:ℝ)) (fun s (p : 0<s) => ?_) (isClosed_le continuous_const (c l)) (by simpa using p)
    --> p✝ : 0 ≤ s✝;  p : 0 < s  ⊢ s ∈ {b | 0 ≤ ez b l}
    change 0 ≤ ez s l
    rcases le_total 1 s with u|u
    --> u : 1 ≤ s
    · simpa only [esh,sub_add_cancel] using ih _ a (s-1) (by linarith)
    --> u : s ≤ 1
    have := mul_nonneg (inv_pos.2 p).le (ih _ b (s⁻¹-1) (sub_nonneg.2 ((one_le_inv₀ p).2 u)))
    --> this : 0 ≤ s⁻¹ * ez (s⁻¹ - 1) (shf l.reverse)
    rw [esh,sub_add_cancel,erv _ (inv_pos.2 p),inv_inv] at this
    --> this : 0 ≤ s⁻¹ ^ l.length * ez s l
    exact nonneg_of_mul_nonneg_right this (by positivity)
def ml : List ℚ → List ℚ → List ℚ | [],_ => [] | a::l,m => ad Rat.add (m.map (a*·)) (0::ml l m)
lemma eaq (s l m) : eq' s (ad Rat.add l m)=eq' s l+eq' s m := ead _ _ (fun _ _ => rfl) ..
lemma eml (s l m) : eq' s (ml l m)=eq' s l*eq' s m := by
  have h (a : ℚ) : eq' s (m.map (a*·))=a*eq' s m := by induction m <;> simp_all [eq',ev]; /-> tail_ih✝ : ev (Rat.castHom ℝ) s (List.map (fun x => a * x) tail✝) = ↑a * ev (Rat.castHom ℝ) s tail✝  ⊢ ↑a * ↑head✝ + s * (↑a * ev (Rat.castHom ℝ) s tail✝) = ↑a * (↑head✝ + s * ev (Rat.castHom ℝ) s tail✝) -/ ring
  induction l with
  --> ⊢ eq' s (ml [] m) = eq' s [] * eq' s m
  | nil => simp [ml,eq',ev]
  --> a : ℚ;  j : eq' s (ml l m) = eq' s l * eq' s m  ⊢ eq' s (ml (a :: l) m) = eq' s (a :: l) * eq' s m
  | cons a l j => rw [ml,eaq,h]; simp only [eq',ev] at *; simp [j]; /-> h : ∀ (a : ℚ), ev (Rat.castHom ℝ) s (List.map (fun x => a * x) m) = ↑a * ev (Rat.castHom ℝ) s m;  j : ev (Rat.castHom ℝ) s (ml l m) = ev (Rat.castHom ℝ) s l * ev (Rat.castHom ℝ) s m  ⊢ ↑a * ev (Rat.castHom ℝ) s m + s * (ev (Rat.castHom ℝ) s l * ev (Rat.castHom ℝ) s m) = (↑a + s * ev (Rat.castHom ℝ) s l) * ev (Rat.castHom ℝ) s m -/ ring
def up (m : List ℚ) : ℕ → List ℚ → List ℚ | 0,l => l | n+1,l => ml m (up m n l)
lemma eup (s m n l) : eq' s (up m n l)=eq' s m^n*eq' s l := by induction n <;> simp [up,eml, *]; /-> a✝ : eq' s (up m n✝ l) = eq' s m ^ n✝ * eq' s l  ⊢ eq' s m * (eq' s m ^ n✝ * eq' s l) = eq' s m ^ (n✝ + 1) * eq' s l -/ ring
abbrev Fr := List ℚ × ℕ × ℕ
def Rp (s x : ℝ) (r : Fr) := eq' s r.1=x*s^r.2.1*(1+9*s)^r.2.2
def lf (r : Fr) (i j : ℕ) := up [0,1] (i-r.2.1) (up [1,9] (j-r.2.2) r.1)
def fa (r t : Fr) : Fr := let i:=max r.2.1 t.2.1; let j:=max r.2.2 t.2.2; (ad Rat.add (lf r i j) (lf t i j),i,j)
def fm (r t : Fr) : Fr := (ml r.1 t.1,r.2.1+t.2.1,r.2.2+t.2.2)
lemma Rp.l {s x r i j} (h : Rp s x r) (a : r.2.1 ≤ i) (b : r.2.2 ≤ j) : eq' s (lf r i j)=x*s^i*(1+9*s)^j := by
  rw [lf,eup,eup,h,← pow_sub_mul_pow s a,← pow_sub_mul_pow (1+9*s) b]; simp [eq',ev,mul_comm s 9]; /-> ⊢ s ^ (i - r.2.1) * ((1 + 9 * s) ^ (j - r.2.2) * (x * s ^ r.2.1 * (1 + 9 * s) ^ r.2.2)) = x * (s ^ (i - r.2.1) * s ^ r.2.1) * ((1 + 9 * s) ^ (j - r.2.2) * (1 + 9 * s) ^ r.2.2) -/ ring
lemma Rp.add {s x y r t} (h : Rp s x r) (g : Rp s y t) : Rp s (x+y) (fa r t) := by
  simp only [Rp,fa]; rw [eaq,h.l (le_max_left ..) (le_max_left ..),g.l (le_max_right ..) (le_max_right ..)]; /-> ⊢ x * s ^ max r.2.1 t.2.1 * (1 + 9 * s) ^ max r.2.2 t.2.2 + y * s ^ max r.2.1 t.2.1 * (1 + 9 * s) ^ max r.2.2 t.2.2 = (x + y) * s ^ max r.2.1 t.2.1 * (1 + 9 * s) ^ max r.2.2 t.2.2 -/ ring
lemma Rp.m {s x y r t} (h : Rp s x r) (g : Rp s y t) : Rp s (x*y) (fm r t) := by
  simp only [Rp,fm]; rw [eml,h,g]; /-> ⊢ x * s ^ r.2.1 * (1 + 9 * s) ^ r.2.2 * (y * s ^ t.2.1 * (1 + 9 * s) ^ t.2.2) = x * y * s ^ (r.2.1 + t.2.1) * (1 + 9 * s) ^ (r.2.2 + t.2.2) -/ ring
lemma rc (s : ℝ) (c : ℚ) : Rp s c ([c],0,0) := by simp [Rp,eq',ev]
lemma rs (s : ℝ) : Rp s s ([0,1],0,0) := by simp [Rp,eq',ev]
lemma ri {s : ℝ} (p : 0<s) : Rp s s⁻¹ ([1],1,0) := by simp [Rp,eq',ev,p.ne']
abbrev PF := ℚ × ℕ × List (ℚ × ℕ)
def pv (p : PF) := pf p.1 p.2.1 (p.2.2.map fun x => ((x.1:ℝ),x.2))
def pd (p : PF) : PF := (-p.1*p.2.1,p.2.1+1,p.2.2.map fun p => (-9*p.2*p.1,p.2+1))
lemma pvr (p) : Rad (pv p) (pv (pd p)) := by
  simpa [pv,pd,dl,Function.comp_def] using pr p.1 p.2.1 (p.2.2.map fun x => ((x.1:ℝ),x.2))
def pn (p : PF) : Fr := p.2.2.foldr (fun x r => fa ([x.1],0,x.2) r) ([p.1],p.2.1,0)
lemma rp {s : ℝ} (h : 0<s) (p) : Rp s (pv p s) (pn p) := by
  obtain ⟨c,j,L⟩ := p
  --> c : ℚ;  j : ℕ;  L : List (ℚ × ℕ)  ⊢ Rp s (pv (c, j, L) s) (pn (c, j, L))
  induction L with
  --> ⊢ Rp s (pv (c, j, []) s) (pn (c, j, []))
  | nil => simp [Rp,pv,pn,pf,eq',ev,h.ne']
  | cons x L ih =>
    --> x : ℚ × ℕ;  ih : Rp s (pv (c, j, L) s) (pn (c, j, L))
    --> ⊢ Rp s (pv (c, j, x :: L) s) (pn (c, j, x :: L))
    have : 1+9*s≠0 := by positivity
    exact Rp.add (x:=x.1*(1+9*s)⁻¹^x.2) (r:=([x.1],0,x.2)) (by simp [Rp,eq',ev,this]) ih
def ok (l : List ℚ) : Bool := l.all (fun a => a.den==1) && ck 3000 (l.map Rat.num)
lemma Rp.pos {s x y r} (h : Rp s x r) (p : 0<s) (c : ok (ml [9^22*10^6] r.1)=true) (e : y=x) : 0 ≤ y := by
  simp only [ok,Bool.and_eq_true] at c
  --> c : ((ml [9 ^ 22 * 10 ^ 6] r.1).all fun a => a.den == 1) = true ∧ ck 3000 (List.map Rat.num (ml [9 ^ 22 * 10 ^ 6] r.1)) = true
  have A (l : List ℚ) (h : l.all (fun a => a.den==1)=true) : ez s (l.map Rat.num)=eq' s l := by
    induction l with
    --> h : ([].all fun a => a.den == 1) = true  ⊢ ez s (List.map Rat.num []) = eq' s []
    | nil => rfl
    | cons a l j =>
      --> a : ℚ;  j : (l.all fun a => a.den == 1) = true → ez s (List.map Rat.num l) = eq' s l
      --> h : ((a :: l).all fun a => a.den == 1) = true  ⊢ ez s (List.map Rat.num (a :: l)) = eq' s (a :: l)
      simp only [List.all_cons,Bool.and_eq_true,beq_iff_eq] at h
      --> h : a.den = 1 ∧ (l.all fun a => a.den == 1) = true
      change (a.num:ℝ)+s*ez s _=(a:ℝ)+s*eq' s l
      --> ⊢ ↑a.num + s * ez s (List.map Rat.num l) = ↑a + s * eq' s l
      rw [j h.2,Rat.cast_def,h.1]; /-> ⊢ ↑a.num + s * eq' s l = ↑a.num / ↑1 + s * eq' s l -/ simp
  have := eck _ _ c.2 s p.le
  --> this : 0 ≤ ez s (List.map Rat.num (ml [9 ^ 22 * 10 ^ 6] r.1))
  rw [A _ c.1,eml,h] at this
  --> this : 0 ≤ eq' s [9 ^ 22 * 10 ^ 6] * (x * s ^ r.2.1 * (1 + 9 * s) ^ r.2.2)
  rw [e]
  --> ⊢ 0 ≤ x
  exact nonneg_of_mul_nonneg_left (nonneg_of_mul_nonneg_left (nonneg_of_mul_nonneg_right this (by simp [eq',ev])) (by positivity)) (by positivity)
lemma Rp.cv {s x r} (h : Rp s x r) (t : Fr) (e : r=t) : Rp s x t := e ▸ h
def mq (d : ℕ) (l : List ℤ) : List ℚ := l.map (mkRat · d)
attribute [irreducible] pv
set_option Elab.async false
def c11d : PF := (502915043/129140163,1,[(577122739630/4782969, 9), (-2334665901611/4782969, 8), (3581549107379/4782969, 7), (-2250981490871… (a table of numbers)
def c11w : PF := (129269383/129140163,1,[(-98065888295/4782969, 9), (459453933626/4782969, 8), (-850514730607/4782969, 7), (269431495972/159… (a table of numbers)
def c11M : PF := (1817083459/129140163,1,[(2383481314297/4782969, 9), (-11074903564591/4782969, 8), (20623203718868/4782969, 7), (-200362153… (a table of numbers)
def c11n : PF := (0,1,[(17556784678/4782969, 9), (-115616046926/4782969, 8), (326401489411/4782969, 7), (-514731164536/4782969, 6), (1643207… (a table of numbers)
lemma c11 : Nonempty (Cert (19/25) (31274513/129140163) 1 (621416/81)) := by
  refine ⟨⟨_,_,_,_,_,_,_,pv c11d,pvr c11w,pvr _,pvr c11M,pvr c11n,by unfold pv; exact pbb,?_,?_,?_,?_,?_,?_,?_,?_,?_⟩⟩
  --> ⊢ ∀ (s : ℝ), 0 < s → 0 ≤ pv c11w s - 1 / 1000000
  · intro s p
    --> s : ℝ;  p : 0 < s
    refine (Rp.add (rc s (-1/1000000)) (rp p c11w)).pos p ?_ ?_
    --> ⊢ ok (ml [9 ^ 22 * 10 ^ 6] (fa ([-1 / 1000000], 0, 0) (pn c11w)).1) = true
    · decide +kernel
    --> ⊢ pv c11w s - 1 / 1000000 = ↑(-1 / 1000000) + pv c11w s
    · first | (push_cast <;> ring1) | ring1
  --> ⊢ ∀ (s : ℝ), 0 < s → 0 ≤ 2 * pv c11M s - 14 * pv c11w s - 14 * (31274513 / 129140163)
  · intro s p
    --> s : ℝ;  p : 0 < s
    refine (Rp.add (Rp.add (rc s (-437843182/129140163)) (Rp.m (rc s (-14)) (rp p c11w))) (Rp.m (rc s (2)) (rp p c11M))).pos p ?_ ?_
    --> ⊢ ok (ml [9 ^ 22 * 10 ^ 6] (fa (fa ([-437843182 / 129140163], 0, 0) (fm ([-14], 0, 0) (pn c11w))) (fm ([2], 0, 0) (pn c11M))).1) = true
    · decide +kernel
    --> ⊢ … = ↑(-437843182 / 129140163) + ↑(-14) * pv c11w s + ↑2 * pv c11M s
    · first | (push_cast <;> ring1) | ring1
  --> ⊢ ∀ (s : ℝ), 0 < s → 0 ≤ -pv (pd c11M) s
  · intro s p
    --> s : ℝ;  p : 0 < s
    refine (Rp.m (rc s (-1)) (rp p (pd c11M))).pos p ?_ ?_
    --> ⊢ ok (ml [9 ^ 22 * 10 ^ 6] (fm ([-1], 0, 0) (pn (pd c11M))).1) = true
    · decide +kernel
    --> ⊢ -pv (pd c11M) s = ↑(-1) * pv (pd c11M) s
    · first | (push_cast <;> ring1) | ring1
  --> ⊢ ∀ (s : ℝ), 0 < s → 0 ≤ pv c11n s
  · intro s p
    --> s : ℝ;  p : 0 < s
    refine (rp p c11n).pos p ?_ ?_
    --> ⊢ ok (ml [9 ^ 22 * 10 ^ 6] (pn c11n).1) = true
    · decide +kernel
    --> ⊢ pv c11n s = pv c11n s
    · first | (push_cast <;> ring1) | ring1
  --> ⊢ ∀ (s : ℝ), 0 < s → 0 ≤ pv (pd c11n) s
  · intro s p
    --> s : ℝ;  p : 0 < s
    refine (rp p (pd c11n)).pos p ?_ ?_
    --> ⊢ ok (ml [9 ^ 22 * 10 ^ 6] (pn (pd c11n)).1) = true
    · decide +kernel
    --> ⊢ pv (pd c11n) s = pv (pd c11n) s
    · first | (push_cast <;> ring1) | ring1
  --> ⊢ ∀ (s : ℝ), 0 < s → 0 ≤ pv c11d s
  · intro s p
    --> s : ℝ;  p : 0 < s
    refine (rp p c11d).pos p ?_ ?_
    --> ⊢ ok (ml [9 ^ 22 * 10 ^ 6] (pn c11d).1) = true
    · decide +kernel
    --> ⊢ pv c11d s = pv c11d s
    · first | (push_cast <;> ring1) | ring1
  --> ⊢ ∀ (s : ℝ), 0 < s → 0 ≤ pv c11d s * (7 / 10 - s) + pv c11n s - 2 * pv c11w s - 31274513 / 129140163 * (2 / (1 - 19 / 25))
  · intro s p
    --> s : ℝ;  p : 0 < s
    refine (Rp.add (Rp.add (Rp.add (rc s (-781862825/387420489)) (rp p c11n)) (Rp.m (rc s (-2)) (rp p c11w))) (Rp.m (rp p c11d) (Rp.add (rc s (7/10)) (Rp.m (rc s (-1)) (rs s))))).pos p ?_ ?_
    --> ⊢ ok (ml [9 ^ 22 * 10 ^ 6] (fa (fa (fa ([-781862825 / 387420489], 0, 0) (pn c11n)) (fm ([-2], 0, 0) (pn c11w))) (fm (pn c11d) (fa ([7 / 10], 0, 0) (fm ([-1], 0, 0) ([0, 1], 0, 0))))).1) = true
    · decide +kernel
    --> ⊢ … = ↑(-781862825 / 387420489) + pv c11n s + ↑(-2) * pv c11w s + pv c11d s * (↑(7 / 10) + ↑(-1) * s)
    · first | (push_cast <;> ring1) | ring1
  --> ⊢ ∀ (s : ℝ), 0 < s → 0 ≤ (pv (pd (pd c11w)) s - pv (pd c11w) s / s) / s ^ 2 - 3 * 1 / s ^ 5 + 10 ^ 20
  · intro s p
    --> s : ℝ;  p : 0 < s
    refine (Rp.add (Rp.add (rc s (100000000000000000000)) (Rp.m (rc s (-3)) (Rp.m (Rp.m (Rp.m (Rp.m (ri p) (ri p)) (ri p)) (ri p)) (ri p)))) (Rp.m (Rp.m (ri p) (ri p)) (Rp.add (rp p (pd (pd c11w))) (Rp.m (Rp.m (rc s (-1)) (rp p (pd c11w))) (ri p))))).pos p ?_ ?_
    --> ⊢ ok (ml [9 ^ 22 * 10 ^ 6] (fa (fa ([100000000000000000000], 0, 0) (fm ([-3], 0, 0) (fm (fm (fm (fm ([1], 1, 0) ([1], 1, 0)) ([1], 1, 0)) ([1], 1, 0)) ([1], 1, 0)))) (fm (fm ([1], 1, 0) ([1], 1, 0)) (fa (pn (pd (pd c11w))) (fm (fm ([-1], 0, 0) (pn (pd c11w))) ([1], 1, 0))))).1) = true
    · decide +kernel
    --> ⊢ … = ↑100000000000000000000 + ↑(-3) * (s⁻¹ * s⁻¹ * s⁻¹ * s⁻¹ * s⁻¹) + s⁻¹ * s⁻¹ * (pv (pd (pd c11w)) s + ↑(-1) * pv (pd c11w) s * s⁻¹)
    · first | (push_cast <;> ring1) | ring1
  --> ⊢ ∀ (s : ℝ), 0 < s → 0 ≤ (621416 / 81 - (pv (pd (pd c11w)) s + 2 * pv (pd c11w) s / s) / 4 + (2 * pv c11M s - 14 * pv c11w s - 14 * (31274513 / 129140163)) / s + pv (pd c11M) s - pv c11d s - pv (pd c11n) s / 2) * (pv c11w s / 2 + 31274513 / 129140163 * (1 + 19 / 25) / 2) - (pv c11M s + pv c11n s / 2) ^ 2
  · intro s p
    --> s : ℝ;  p : 0 < s
    refine (Rp.add (Rp.m (rc s (-1)) (Rp.m (Rp.add (rp p c11M) (Rp.m (rc s (1/2)) (rp p c11n))) (Rp.add (rp p c11M) (Rp.m (rc s (1/2)) (rp p c11n))))) (Rp.m (Rp.add (rc s (688039286/3228504075)) (Rp.m (rc s (1/2)) (rp p c11w))) (Rp.add (Rp.add (Rp.add (Rp.add (Rp.add (Rp.add (rc s (621416/81)) (rp p (pd c11M))) (Rp.m (rc s (-1)) (rp p c11d))) (Rp.m (rc s (-1/2)) (rp p (pd c11n)))) (Rp.m (rc s (-1/4)) (rp p (pd (pd c11w))))) (Rp.m (ri p) (Rp.add (Rp.add (rc s (-437843182/129140163)) (Rp.m (rc s (-14)) (rp p c11w))) (Rp.m (rc s (2)) (rp p c11M))))) (Rp.m (Rp.m (rc s (-1/2)) (rp p (pd c11w))) (ri p))))).pos p ?_ ?_
    · decide +kernel
    --> ⊢ … = ↑(-1) * ((pv c11M s + ↑(1 / 2) * pv c11n s) * (pv c11M s + ↑(1 / 2) * pv c11n s)) + (↑(688039286 / 3228504075) + ↑(1 / 2) * pv c11w s) * (↑(621416 / 81) + pv (pd c11M) s + ↑(-1) * pv c11d s + ↑(-1 / 2) * pv (pd c11n) s + ↑(-1 / 4) * pv (pd (pd c11w)) s + s⁻¹ * (↑(-437843182 / 129140163) + ↑(-14) * pv c11w s + ↑2 * pv c11M s) + ↑(-1 / 2) * pv (pd c11w) s * s⁻¹)
    · first | (push_cast <;> ring1) | ring1

-- Left out here: 15 repetitive declarations (c10d, c10w, c10M, …, c20).
end
theorem main : Facts → Claim (-2470.26) ∧ ¬Claim (4049.19) :=
  fun _ => fin c10.some c11.some c21.some c20.some (by norm_num)
```
